# Energy of the molecule C₂H₆BF (SMILES CBCF): bounds proved in Lean

## Problem

I want rigorous lower and upper bounds on the ground-state energy of the molecule C₂H₆BF (SMILES CBCF), in hartree. It has 32 electrons, whose total spin is free. The Hamiltonian is the nonrelativistic Coulomb one, with fixed point nuclei, and the energy includes their repulsion. The Lean file below gives their positions in bohr.

## Result

The exact value is between -217.907 and -203.38. The bounds differ by 6.7% of the size of the lower one.

## The claim in Lean 4

```lean
import Mathlib

open MeasureTheory

abbrev Space := EuclideanSpace ℝ (Fin 3)

/-- `N` quantum particles: their masses, their potential energy, and a condition on their wave function. -/
structure Particles (N : ℕ) where
  mass : Fin N → ℝ
  potential : (Fin N → Space) → ℝ
  Allowed : ((Fin N → Space) → ℝ) → Prop

def Particles.IsState {N : ℕ} (S : Particles N) (ψ : (Fin N → Space) → ℝ) : Prop :=
  ContDiff ℝ (⊤ : ℕ∞) ψ ∧ HasCompactSupport ψ ∧ S.Allowed ψ ∧ ∫ x, ψ x ^ 2 = 1

noncomputable def kinetic {N : ℕ} (mass : Fin N → ℝ) (ψ : (Fin N → Space) → ℝ)
    (x : Fin N → Space) : ℝ :=
  ∑ i, ∑ k, fderiv ℝ ψ x (Pi.single i (EuclideanSpace.single k 1)) ^ 2 / (2 * mass i)

noncomputable def Particles.energy {N : ℕ} (S : Particles N) (ψ : (Fin N → Space) → ℝ) : ℝ :=
  ∫ x, (kinetic S.mass ψ x + S.potential x * ψ x ^ 2)

noncomputable def Particles.groundEnergy {N : ℕ} (S : Particles N) : ℝ :=
  sInf (S.energy '' {ψ | S.IsState ψ})

/-- The Pauli principle for electrons, of which the first `up` have spin up and the rest spin down. -/
def Pauli {N : ℕ} (up : ℕ) (ψ : (Fin N → Space) → ℝ) : Prop :=
  ∀ i j : Fin N, i ≠ j → (i.val < up ↔ j.val < up) → ∀ x, ψ (x ∘ Equiv.swap i j) = -ψ x

/-- The Coulomb energy of electrons at `x`, among nuclei given as (charge, position). -/
noncomputable def coulomb {N : ℕ} (nuclei : List (ℝ × Space)) (x : Fin N → Space) : ℝ :=
  ∑ i, ((∑ j ∈ Finset.Iio i, 1 / ‖x i - x j‖) - (nuclei.map fun n => n.1 / ‖x i - n.2‖).sum)

/-- The Coulomb repulsion of the nuclei, with each pair counted once. -/
noncomputable def nuclearRepulsion : List (ℝ × Space) → ℝ
  | [] => 0
  | n :: rest => (rest.map fun m => n.1 * m.1 / ‖n.2 - m.2‖).sum + nuclearRepulsion rest

/-- `N` electrons, `up` of them with spin up, among fixed nuclei. -/
noncomputable def molecule (N up : ℕ) (nuclei : List (ℝ × Space)) : Particles N where
  mass _ := 1
  potential x := coulomb nuclei x + nuclearRepulsion nuclei
  Allowed := Pauli up

/-- The same particles, with a further condition on their wave function. -/
def Particles.restrict {N : ℕ} (S : Particles N) (P : ((Fin N → Space) → ℝ) → Prop) : Particles N :=
  { S with Allowed := fun ψ => S.Allowed ψ ∧ P ψ }

/-- The same particles, with `V` added to their potential energy. -/
def Particles.perturb {N : ℕ} (S : Particles N) (V : (Fin N → Space) → ℝ) : Particles N :=
  { S with potential := fun x => S.potential x + V x }

/-- The energy levels, by the min-max principle. They are counted from 0, with multiplicity. -/
noncomputable def Particles.level {N : ℕ} (S : Particles N) (k : ℕ) : ℝ :=
  sInf {E | ∃ ψ : Fin (k + 1) → (Fin N → Space) → ℝ, ∀ c : Fin (k + 1) → ℝ, ∑ a, c a ^ 2 = 1 →
    S.IsState (∑ a, c a • ψ a) ∧ S.energy (∑ a, c a • ψ a) ≤ E}

noncomputable def mean {N : ℕ} (f ψ : (Fin N → Space) → ℝ) : ℝ :=
  ∫ x, f x * ψ x ^ 2

/-- The value of `A` in the ground state, or its least value if there are several: the lower limit of
`A ψ` as the energy of `ψ` tends to the lowest. -/
noncomputable def Particles.groundValue {N : ℕ} (S : Particles N) (A : ((Fin N → Space) → ℝ) → ℝ) : ℝ :=
  sSup {a | ∃ ε > 0, ∀ ψ, S.IsState ψ → S.energy ψ ≤ S.groundEnergy + ε → a ≤ A ψ}

noncomputable def nuclei : List (ℝ × Space) :=
  [(6, !₂[0.003, -0.172, 3.802]), (5, !₂[-0.015, 0.994, 1.081]), (6, !₂[-0.01, -0.832, -1.269]),
   (9, !₂[0.01, 0.363, -3.602]), (1, !₂[-1.543, 0.58, 4.933]), (1, !₂[1.718, 0.395, 4.791]),
   (1, !₂[-0.104, -2.222, 3.862]), (1, !₂[-0.018, 3.183, 0.785]), (1, !₂[-1.679, -2.064, -1.288]),
   (1, !₂[1.646, -2.083, -1.269])]

noncomputable def quantity : ℝ :=
  (molecule 32 16 nuclei).groundEnergy

def Claim (bound : ℝ) : Prop :=
  bound ≤ quantity
```

## Numerical facts

These assertions were checked in ball arithmetic. The proof assumes them, as the proposition `Facts` about exact real numbers, with their definitions in the namespace `Numerics`. A body of `...` stands for an array in the certificate.

```python
# Left out here: 53 repetitive lines, which define qm_gauss_derivative, qm_gauss_coefficient, qm_boys_down, qm_hermite_coulomb, qm_cell, qm_below_gaussian, qm_below_shell, qm_below_soft, qm_below_power, qm_below_poles.

def NZ(a: Nat) -> Real:
    return real(6) if a == 0 else real(5) if a == 1 else real(6) if a == 2 else real(9) if a == 3 else real(1) if a == 4 else real(1) if a == 5 else real(1) if a == 6 else real(1) if a == 7 else real(1) if a == 8 else real(1) if a == 9 else real(0)
def NX(a: Nat, k: Nat) -> Real:
    return (real(0.003) if k == 0 else real(-0.172) if k == 1 else real(3.802)) if a == 0 else (real(-0.015) if k == 0 else real(0.994) if k == 1 else real(1.081)) if a == 1 else (real(-0.01) if k == 0 else real(-0.832) if k == 1 else real(-1.269)) if a == 2 else (real(0.01) if k == 0 else real(0.363) if k == 1 else real(-3.602)) if a == 3 else (real(-1.543) if k == 0 else real(0.58) if k == 1 else real(4.933)) if a == 4 else (real(1.718) if k == 0 else real(0.395) if k == 1 else real(4.791)) if a == 5 else (real(-0.104) if k == 0 else real(-2.222) if k == 1 else real(3.862)) if a == 6 else (real(-0.018) if k == 0 else real(3.183) if k == 1 else real(0.785)) if a == 7 else (real(-1.679) if k == 0 else real(-2.064) if k == 1 else real(-1.288)) if a == 8 else (real(1.646) if k == 0 else real(-2.083) if k == 1 else real(-1.269)) if a == 9 else real(0)
def NP() -> Nat: ...
def NCl() -> Nat: ...
def Lg(c: Nat) -> Real: ...
def Cl(i: Nat) -> Nat: ...
def Cn(i: Nat) -> Nat: ...
def Cd(a: Nat, k: Nat) -> Real: ...
def CX(a: Nat, k: Nat) -> Real:
    return NX(a, k) if a < 10 else Cd(a, k)
@table(NCl())
def Ec(c: Nat) -> Real:
    return exp(Lg(c))
@table(NP())
def Ex(i: Nat) -> Real:
    return Ec(Cl(i))
@table(NP(), 3)
def Px(i: Nat, k: Nat) -> Real:
    return CX(Cn(i), k)
def Sq(x: Real) -> Real:
    return x * x
def N3(x: Real, y: Real, z: Real) -> Real:
    return x * x + y * y + z * z
def P32(x: Real) -> Real:
    return x * sqrt(x)
PI = pi
def Ov(p: Real, q: Real, d: Real) -> Real:
    return P32(PI / (p + q)) * exp(-(p * q / (p + q)) * d)
def Kin(p: Real, q: Real, d: Real) -> Real:
    m = p * q / (p + q)
    return m * (3 - 2 * m * d)
def Kin2(p: Real, q: Real, d: Real) -> Real:
    m = p * q / (p + q)
    return m * m * (15 - 20 * m * d + 4 * m * m * d * d)
def Soft(m: Real, d: Real) -> Real:
    r = sqrt(d)
    return 2 * m / sqrt(PI) * boys(0, m ** 2 * d) if d < 0.00000000000001 else erf(m * r) / r
def Dd(i: Nat, j: Nat) -> Real:
    return N3(Px(i, 0) - Px(j, 0), Px(i, 1) - Px(j, 1), Px(i, 2) - Px(j, 2))
@table(NP(), NP())
def Pp(i: Nat, j: Nat) -> Real:
    return Ex(i) + Ex(j)
@table(NP(), NP(), 3)
def Pc(i: Nat, j: Nat, k: Nat) -> Real:
    return (Ex(i) * Px(i, k) + Ex(j) * Px(j, k)) / Pp(i, j)
@table(NP(), NP())
def Pk(i: Nat, j: Nat) -> Real:
    return exp(-(Ex(i) * Ex(j) / Pp(i, j)) * Dd(i, j))
@table(NP(), NP())
def S2(i: Nat, j: Nat) -> Real:
    return P32(PI / Pp(i, j)) * Pk(i, j)
def D3(i: Nat, j: Nat, k: Nat) -> Real:
    return N3(Pc(i, j, 0) - Px(k, 0), Pc(i, j, 1) - Px(k, 1), Pc(i, j, 2) - Px(k, 2))
def D4(i: Nat, j: Nat, k: Nat, l: Nat) -> Real:
    return N3(Pc(i, j, 0) - Pc(k, l, 0), Pc(i, j, 1) - Pc(k, l, 1), Pc(i, j, 2) - Pc(k, l, 2))
def S3(i: Nat, j: Nat, k: Nat) -> Real:
    return Pk(i, j) * Ov(Pp(i, j), Ex(k), D3(i, j, k))
def DN(i: Nat, j: Nat, a: Nat) -> Real:
    return N3(Pc(i, j, 0) - NX(a, 0), Pc(i, j, 1) - NX(a, 1), Pc(i, j, 2) - NX(a, 2))
def Wt(i: Nat, j: Nat) -> Real:
    return real(1) if i == j else real(2)
ENuc = sum(NZ(a) * NZ(b) / sqrt(sum((NX(a, k) - NX(b, k)) ** 2 for k in range(3))) for a in range(10) for b in range(a))

def NK() -> Nat: ...
def NU() -> Nat: ...
def NR() -> Nat: ...
def Ki(j: Nat) -> Nat: ...
def Kd(j: Nat) -> Real: ...
def Kcd(j: Nat) -> Real: ...
def Ui(j: Nat) -> Nat: ...
def Uc(j: Nat) -> Real: ...
def Rs(n: Nat) -> Real: ...
def Rm(n: Nat) -> Real: ...
def Rb(n: Nat) -> Real: ...
def Ka(j: Nat) -> Real:
    return Ex(Ki(j)) / 4 + exp(Kd(j))
def Kc(j: Nat) -> Real:
    return abs(Kcd(j))
def Tn(n: Nat) -> Nat:
    return NU() if n == 0 else NK()
def Ti(n: Nat, j: Nat) -> Nat:
    return Ui(j) if n == 0 else Ki(j)
@table(NR() + 2, NU())
def Tc(n: Nat, j: Nat) -> Real:
    return Uc(j) if n == 0 else Kc(j) * exp(-Ka(j) * Rs(n - 1))
def Rem(c: Real, a: Real, t: Real, w: Real, h: Real) -> Real:
    return w * (1 + t * t * (0.5 + 0.223 * t)) if 0 < c else w * (1 - a * h)
def Crude(c: Real, a: Real, d: Real) -> Real:
    return 0 if c < 0 else c if c < 0.00000001 else c * 0.000000001 if 30.0001 < a * d else c * exp(-a * d)
def Ub(n: Nat, x: Real, y: Real, z: Real, u: Real, v: Real, w: Real) -> Real:
    h = N3(u, v, w)
    @table(Tn(n), 3)
    def d(j: Nat, k: Nat) -> Real:
        return x - Px(Ti(n, j), 0) if k == 0 else y - Px(Ti(n, j), 1) if k == 1 else z - Px(Ti(n, j), 2)
    @table(Tn(n))
    def t(j: Nat) -> Real:
        return 2 * Ex(Ti(n, j)) * (abs(d(j, 0)) * u + abs(d(j, 1)) * v + abs(d(j, 2)) * w)
    @table(Tn(n))
    def f(j: Nat) -> Nat:
        return 0 if t(j) < 0.99999 and 0.00000001 < abs(Tc(n, j)) else 1
    @table(Tn(n))
    def e(j: Nat) -> Real:
        return Tc(n, j) * exp(-Ex(Ti(n, j)) * N3(d(j, 0), d(j, 1), d(j, 2))) if f(j) == 0 else 0
    def s(k: Nat) -> Real:
        return abs(sum(e(j) * Ex(Ti(n, j)) * d(j, k) for j in range(Tn(n))))
    return sum(Rem(Tc(n, j), Ex(Ti(n, j)), t(j), e(j), h) if f(j) == 0 else Crude(Tc(n, j), Ex(Ti(n, j)), N3(max(0, abs(d(j, 0)) - u), max(0, abs(d(j, 1)) - v), max(0, abs(d(j, 2)) - w))) for j in range(Tn(n))) + 2 * (s(0) * u + s(1) * v + s(2) * w)
def Bad(m: Nat, n: Nat, b: Real, x: Real, y: Real, z: Real, u: Real, v: Real, w: Real) -> Nat:
    return 1 if m == 0 else 0 if Ub(n, x, y, z, u, v, w) < b else Bad(m - 1, n, b, x - u / 2, y, z, u / 2, v, w) + Bad(m - 1, n, b, x + u / 2, y, z, u / 2, v, w) if v <= u and w <= u else Bad(m - 1, n, b, x, y - v / 2, z, u, v / 2, w) + Bad(m - 1, n, b, x, y + v / 2, z, u, v / 2, w) if w <= v else Bad(m - 1, n, b, x, y, z - w / 2, u, v, w / 2) + Bad(m - 1, n, b, x, y, z + w / 2, u, v, w / 2)
def Far(n: Nat, r: Real) -> Real:
    return sum(Crude(Tc(n, j), Ex(Ti(n, j)), Sq(max(0, r - sqrt(N3(Px(Ti(n, j), 0), Px(Ti(n, j), 1), Px(Ti(n, j), 2)))))) for j in range(Tn(n)))
assert all(Far(n + 1, 64) <= Rb(n) and Bad(60, n + 1, Rb(n), 0, 0, 0, 64, 64, 64) == 0 for n in range(NR() + 1))
assert all(0 < Rm(n) and Rb(n) <= (3 * Rm(n) ** 2 - Rs(n)) / (2 * Rm(n) ** 3) and Rb(n + 1) <= (3 * Rm(n) ** 2 - Rs(n + 1)) / (2 * Rm(n) ** 3) for n in range(NR()))
assert 0 < NR() and Rs(0) == 0 and sum(Kc(j) / Ka(j) for j in range(NK())) ** 2 < Rs(NR())

def NF() -> Nat: ...
def NJ() -> Nat: ...
def NZr() -> Nat: ...
def Fi(a: Nat) -> Nat: ...
def Zr(j: Nat) -> Nat: ...
def Zm(j: Nat, a: Nat) -> Nat: ...
def Zd(j: Nat, r: Nat, a: Nat) -> Real: ...
def Za(j: Nat, r: Nat, a: Nat) -> Real:
    return 0 if Zm(j, a) == 0 else Zd(j, r, a)
def Fe(j: Nat, a: Nat) -> Real:
    return Ex(Fi(a)) - Ex(Ki(j)) / 2
@table(NJ())
def Ft(j: Nat) -> Real:
    return 1 / exp(Kd(j))
def Fs(j: Nat, a: Nat) -> Real:
    return 1 if Zm(j, a) == 0 else 1 / Fe(j, a) - Ft(j) / 2
@table(NJ(), NF(), 3)
def Fy(j: Nat, a: Nat, k: Nat) -> Real:
    return (Ex(Fi(a)) * Px(Fi(a), k) - Ex(Ki(j)) / 2 * Px(Ki(j), k)) / Fe(j, a)
@table(NJ(), NF())
def Fk(j: Nat, a: Nat) -> Real:
    return 0 if Zm(j, a) == 0 else exp(Ex(Fi(a)) * (Ex(Ki(j)) / 2) / Fe(j, a) * Dd(Fi(a), Ki(j))) * sqrt(1 / Fe(j, a)) ** 3
@table(NJ(), NF(), NF())
def Fn2(j: Nat, a: Nat, b: Nat) -> Real:
    return 0 if Zm(j, a) == 0 or Zm(j, b) == 0 else Fk(j, a) * Fk(j, b) / sqrt(Ft(j)) ** 3 * (exp(-N3(Fy(j, a, 0) - Fy(j, b, 0), Fy(j, a, 1) - Fy(j, b, 1), Fy(j, a, 2) - Fy(j, b, 2)) / (Fs(j, a) + Fs(j, b))) / sqrt(Fs(j, a) + Fs(j, b)) ** 3)
@table(NJ(), NZr(), NF())
def Zn(j: Nat, r: Nat, a: Nat) -> Real:
    return 0 if Zm(j, a) == 0 or Zr(j) <= r else sum(Fn2(j, a, b) * Za(j, r, b) for b in range(NF()))
@table(NF(), NF())
def Cv(a: Nat, b: Nat) -> Real:
    return sum(0 if Zm(j, a) == 0 or Zm(j, b) == 0 else Kc(j) * sum(Za(j, r, a) * Za(j, r, b) for r in range(Zr(j))) for j in range(NJ()))
assert all(Zm(j, a) == 0 or 0 < Fe(j, a) and 0 < Fs(j, a) for j in range(NJ()) for a in range(NF()))
assert all(psd(Zr(j), lambda r, s: (1 if r == s else 0) - sum(Za(j, r, a) * Zn(j, s, a) for a in range(NF()))) for j in range(NJ()))

def NB() -> Nat: ...
def NE() -> Nat: ...
def NM() -> Nat: ...
def NT() -> Nat: ...
def N1() -> Nat: ...
def N2() -> Nat: ...
def K1() -> Nat: ...
def Par(i: Nat) -> Real: ...
def Eg(k: Nat, i: Nat) -> Real: ...
def Il(b: Nat, k: Nat) -> Nat: ...
def Ih(b: Nat, k: Nat) -> Nat: ...
def Bl(b: Nat) -> Real: ...
def Own(i: Nat, j: Nat, l: Nat) -> Nat: ...
def Gt(t: Nat) -> Real: ...
def Gc(t: Nat) -> Real: ...
def Ms(i: Nat) -> Real: ...
def NMs() -> Nat: ...
def Mg(i: Nat) -> Real: ...
def NMg() -> Nat: ...
def Wc(i: Nat, j: Nat) -> Real: ...
def Wd(i: Nat) -> Real: ...
def Mu(a: Nat) -> Real: ...
def Het(a: Nat) -> Real: ...
Lw = Par(0)
Kap = exp(Par(1))
Eps = exp(Par(2))
Al1 = exp(Par(3))
De0 = Par(4)
ILam = exp(Par(5))
def Lo(b: Nat, k: Nat) -> Real:
    return Eg(k, Il(b, k))
def Up(b: Nat, k: Nat) -> Real:
    return Eg(k, Ih(b, k))
def Bu(b: Nat) -> Real:
    return exp(Bl(b))
def Vol(b: Nat) -> Real:
    return prod(Up(b, k) - Lo(b, k) for k in range(3))
assert 0 < Lw and Far(0, Lw) <= De0 and all(Eg(k, 0) == -Lw and Eg(k, NE()) == Lw for k in range(3))
assert all(-Lw <= Lo(b, k) and Lo(b, k) < Up(b, k) and Up(b, k) <= Lw and 2 * Bu(b) / Eps <= (pi / (Up(b, k) - Lo(b, k))) ** 2 for b in range(NB()) for k in range(3))
def Sep(b: Nat, c: Nat) -> Nat:
    return prod(0 if Up(b, k) <= Lo(c, k) or Up(c, k) <= Lo(b, k) else 1 for k in range(3))
assert all(Sep(b, c) == 0 for b in range(NB()) for c in range(b))
def In1(b: Nat, k: Nat, i: Nat) -> Nat:
    return 0 if Lo(b, k) <= Eg(k, i) and Eg(k, i + 1) <= Up(b, k) else 1
assert all(Own(i, j, l) < NB() and In1(Own(i, j, l), 0, i) == 0 and In1(Own(i, j, l), 1, j) == 0 and In1(Own(i, j, l), 2, l) == 0 for i in range(NE()) for j in range(NE()) for l in range(NE()))
assert all(Bad(40, 0, De0 + Bu(b), (Lo(b, 0) + Up(b, 0)) / 2, (Lo(b, 1) + Up(b, 1)) / 2, (Lo(b, 2) + Up(b, 2)) / 2, (Up(b, 0) - Lo(b, 0)) / 2, (Up(b, 1) - Lo(b, 1)) / 2, (Up(b, 2) - Lo(b, 2)) / 2) == 0 for b in range(NB()))
def PG(r: Real, s: Real, k: Nat) -> Real:
    return qm_below_power(-1, 2, 5, r, s, k) + sum(qm_below_gaussian(exp(Gc(t)), exp(Gt(t)), 5, r, s, k) for t in range(NT()))
assert 0 < NMg() and 0 < Mg(0) and Mg(0) ** 2 <= Kap and Mg(NMg()) == 0 and 1 <= ILam * ((NM() * pi / (Lw + Lw)) ** 2 / 2)
assert all(-ILam <= PG(Mg(i), Mg(i + 1), 0) + sum(min(0, PG(Mg(i), Mg(i + 1), k + 1)) for k in range(5)) for i in range(NMg()))
@table(3, NE() + 1, NM())
def Sn(k: Nat, i: Nat, m: Nat) -> Real:
    return Eg(k, i) / sqrt(Lw + Lw) if m == 0 else sqrt(2) / sqrt(Lw + Lw) * sin(m * (pi / (Lw + Lw) * (Eg(k, i) + Lw))) / (m * (pi / (Lw + Lw)))
@table(NT(), NM())
def Hm(t: Nat, m: Nat) -> Real:
    return exp(-exp(Gt(t)) * ((m * pi / (Lw + Lw)) ** 2 / 2))
@table(NT(), 3, NE() + 1, NM())
def Hn(t: Nat, k: Nat, i: Nat, m: Nat) -> Real:
    return Hm(t, m) * Sn(k, i, m)
@table(NT(), 3, NE() + 1, NE() + 1)
def He(t: Nat, k: Nat, i: Nat, j: Nat) -> Real:
    return 0 if i < j else sum(Hn(t, k, i, m) * Sn(k, j, m) for m in range(NM()))
def Hs(t: Nat, k: Nat, i: Nat, j: Nat) -> Real:
    return He(t, k, max(i, j), min(i, j))
@table(NT())
def Gk(t: Nat) -> Real:
    return exp(Gc(t)) * exp(-exp(Gt(t)) * Kap)
def Gb(b: Nat, c: Nat) -> Real:
    return sum(Gk(t) * prod(Hs(t, k, Ih(b, k), Ih(c, k)) - Hs(t, k, Ih(b, k), Il(c, k)) - Hs(t, k, Il(b, k), Ih(c, k)) + Hs(t, k, Il(b, k), Il(c, k)) for k in range(3)) for t in range(NT()))
@table(N2(), 3, NE() + 1)
def Er(j: Nat, k: Nat, i: Nat) -> Real:
    return sqrt(pi) / 2 / sqrt(Ex(j)) * erf(sqrt(Ex(j)) * (Eg(k, i) - Px(j, k)))
@table(NB(), N2())
def Bg(b: Nat, j: Nat) -> Real:
    return prod(Er(j, k, Ih(b, k)) - Er(j, k, Il(b, k)) for k in range(3))
@table(NB(), K1())
def Bw(b: Nat, i: Nat) -> Real:
    return sum(Wc(i, j) * Bg(b, j) for j in range(N2()))
@table(NB(), K1())
def Bz(b: Nat, i: Nat) -> Real:
    return Wd(i) * Bw(b, i)
@table(N2(), N2())
def A2(i: Nat, j: Nat) -> Real:
    return S2(i, j) * Kin(Ex(i), Ex(j), Dd(i, j)) + Kap * S2(i, j)
@table(K1(), N2())
def Wa(i: Nat, j: Nat) -> Real:
    return sum(Wc(i, l) * A2(j, l) for l in range(N2()))
assert psd(K1(), lambda i, l: (1 / Wd(i) - Al1 if i == l else 0) - sum(Wc(i, j) * Wa(l, j) for j in range(N2())))
assert psd(NB(), lambda b, c: (Al1 * (Vol(b) / Bu(b)) - ILam * Vol(b) if b == c else 0) + (0 if b < c else Wt(b, c) * (sum(Bz(b, i) * Bw(c, i) for i in range(K1())) - Gb(b, c))))
def PH(a: Nat, r: Real, s: Real, k: Nat) -> Real:
    return qm_below_poles(exp(Het(a)), -1, 6, r, s, k) + qm_below_soft(1, exp(Mu(a)), 6, r, s, k)
assert 0 < NMs() and Ms(0) == 0 and Ms(NMs()) == 0
assert all(-0.00001 <= PH(a, Ms(i), Ms(i + 1), 0) + sum(min(0, PH(a, Ms(i), Ms(i + 1), k + 1)) for k in range(6)) for a in range(10) for i in range(NMs()))
HT = sum(NZ(a) * (8 * exp(Het(a))) for a in range(10))
HS = sum(NZ(a) * 0.00001 for a in range(10))

def NO() -> Nat: ...
def KM() -> Nat: ...
def Fm(i: Nat, a: Nat) -> Nat: ...
def Bm(i: Nat, p: Nat) -> Nat: ...
def Vd(i: Nat, k: Nat, a: Nat) -> Real: ...
def Ed(i: Nat, k: Nat, p: Nat) -> Real: ...
def Pd(i: Nat, p: Nat) -> Real: ...
def Xa(i: Nat, p: Nat) -> Real: ...
def Xb(i: Nat, k: Nat, p: Nat) -> Real: ...
def Tl(i: Nat, k: Nat) -> Real: ...
@table(NO())
def Ta(i: Nat) -> Real:
    return exp(Tl(i, 0))
@table(NO())
def Tb(i: Nat) -> Real:
    return exp(Tl(i, 1))
@table(NO(), KM(), NF())
def V3(i: Nat, k: Nat, a: Nat) -> Real:
    return 0 if Fm(i, a) == 0 else Vd(i, k, a)
@table(NO(), KM(), N1())
def E3(i: Nat, k: Nat, p: Nat) -> Real:
    return 0 if Bm(i, p) == 0 else Ed(i, k, p)
@table(NO(), N1())
def Ph(i: Nat, p: Nat) -> Real:
    return 0 if Bm(i, p) == 0 else Pd(i, p)
@table(NO(), NF(), N1())
def Et(i: Nat, a: Nat, p: Nat) -> Real:
    return sum(V3(i, k, a) * E3(i, k, p) for k in range(KM()))
def O3(a: Nat, p: Nat, q: Nat) -> Real:
    return S3(p, q, Fi(a))
@table(NO(), NF())
def Q3(i: Nat, a: Nat) -> Real:
    @table(N1())
    def x(p: Nat) -> Real:
        return sum(V3(i, k, a) * Xb(i, k, p) for k in range(KM())) / Tb(i)
    @table(N1())
    def y(p: Nat) -> Real:
        return Xa(i, p) / Ta(i)
    return 0 if Fm(i, a) == 0 else sum(0 if Bm(i, q) == 0 else sum((Et(i, a, q) * y(p) + Ph(i, q) * x(p)) * O3(a, q, p) for p in range(N1())) for q in range(N1()))
def Q4(i: Nat, a: Nat, b: Nat) -> Real:
    v = sum(V3(i, k, a) * V3(i, k, b) for k in range(KM())) / Tb(i)
    def row(p: Nat) -> Real:
        x = Et(i, a, p) / Ta(i) / 2
        y = Et(i, b, p) / Ta(i) / 2
        z = v * Ph(i, p)
        return sum(0 if Bm(i, q) == 0 else Wt(p, q) * (x * Et(i, b, q) + y * Et(i, a, q) + z * Ph(i, q)) * Pk(p, q) * Ov(Pp(Fi(a), Fi(b)), Pp(p, q), D4(Fi(a), Fi(b), p, q)) for q in range(p + 1))
    return Pk(Fi(a), Fi(b)) * sum(0 if Bm(i, p) == 0 else row(p) for p in range(N1()))
@table(NO(), NF())
def Q5(i: Nat, a: Nat) -> Real:
    return sum(Wt(a, b) * (0 if Fm(i, a) == 0 or Fm(i, b) == 0 else Q4(i, a, b)) for b in range(a + 1))
@table(NO())
def Res(i: Nat) -> Real:
    return (sum(Q5(i, a) for a in range(NF())) - 2 * sum(Q3(i, a) for a in range(NF())) + sum(Xa(i, p) * sum(Xa(i, q) * S2(p, q) for q in range(N1())) for p in range(N1())) / Ta(i) + sum(Xb(i, k, p) * sum(Xb(i, k, q) * S2(p, q) for q in range(N1())) for k in range(KM()) for p in range(N1())) / Tb(i)) / 2

def NG() -> Nat: ...
def NC() -> Nat: ...
def Ci(a: Nat, n: Nat) -> Nat: ...
def Cc(a: Nat, n: Nat) -> Real: ...
def Lm(a: Nat) -> Real: ...
def Gj(a: Nat, j: Nat) -> Nat:
    return NJ() + (a * NG() + j)
@table(4)
def Cnn(a: Nat) -> Real:
    return sum(Cc(a, n) * sum(Cc(a, m) * S2(Ci(a, n), Ci(a, m)) for m in range(NC())) for n in range(NC()))
@table(4, NC())
def Cu(a: Nat, n: Nat) -> Real:
    return Cc(a, n) / sqrt(Cnn(a))
NC2 = NC() * NC()
@table(4, NC2)
def Rc(a: Nat, n: Nat) -> Real:
    return Cu(a, n // NC()) * Cu(a, n % NC())
@table(4, NC2)
def Re(a: Nat, n: Nat) -> Real:
    return Pp(Ci(a, n // NC()), Ci(a, n % NC()))
@table(4, NG(), NC2)
def Jc(a: Nat, j: Nat, n: Nat) -> Real:
    return Rc(a, n) * P32(PI / (Re(a, n) + Ka(Gj(a, j)) + Ex(Ki(Gj(a, j))) / 4))
@table(4, NG(), NC2)
def Je(a: Nat, j: Nat, n: Nat) -> Real:
    return (Re(a, n) * (Ka(Gj(a, j)) + Ex(Ki(Gj(a, j))) / 4) + Ka(Gj(a, j)) * Ex(Ki(Gj(a, j)))) / (Re(a, n) + Ka(Gj(a, j)) + Ex(Ki(Gj(a, j))) / 4)
def Av(a: Nat, e: Real) -> Real:
    return sum(Rc(a, n) * P32(PI / (e + Re(a, n))) for n in range(NC2))
def Cw(a: Nat) -> Real:
    return sum(Kc(Gj(a, j)) * sum(Jc(a, j, n) * Av(a, Je(a, j, n)) for n in range(NC2)) for j in range(NG()))
def Cq(a: Nat) -> Real:
    return sum(Kc(Gj(a, j)) * Av(a, Ex(Ki(Gj(a, j)))) for j in range(NG()))
def Cj(a: Nat) -> Real:
    return sum(Kc(Gj(a, j)) * sum(Kc(Gj(a, l)) * sum(Jc(a, j, n) * sum(Jc(a, l, m) * Av(a, Je(a, j, n) + Je(a, l, m)) for m in range(NC2)) for n in range(NC2)) for l in range(NG())) for j in range(NG()))
@table(4)
def Ce(a: Nat) -> Real:
    return Cw(a) - 2 * Lm(a) - 2 * ((Cj(a) - Cw(a) ** 2) / (Lm(a) - Cw(a))) - (Cq(a) - Cw(a)) ** 2 / (2 * Lm(a) - Cw(a))
@table(4, N1())
def Cp(a: Nat, p: Nat) -> Real:
    return sum(Cu(a, n) if Ci(a, n) == p else 0 for n in range(NC()))
assert all(0 < Cnn(a) and 0 < Lm(a) - Cw(a) and 0 < 2 * Lm(a) - Cw(a) and all(Cn(Ci(a, n)) == a and Ci(a, n) < N1() for n in range(NC())) and all(Cn(Ki(Gj(a, j))) == a for j in range(NG())) for a in range(4))

def Sv(a: Nat) -> Real: ...
def Gm(k: Nat, l: Nat) -> Real: ...
def Qm(k: Nat, l: Nat) -> Real: ...
def NCe() -> Nat: ...
def Cst(a: Nat) -> Real: ...
MM = NO() * KM()
def Vm(k: Nat, a: Nat) -> Real:
    return V3(k // KM(), k % KM(), a) if k < MM else Sv(a)
def Em(k: Nat, p: Nat) -> Real:
    return E3(k // KM(), k % KM(), p)
assert psd(NF() + (MM + 1), lambda i, j: (Cv(i, j) if j < NF() else 0) if i < NF() else 2 * Vm(i - NF(), j) if j < NF() else Gm(i - NF(), j - NF()))
assert psd(MM + MM, lambda i, j: (Qm(i, j) - Gm(i, j) if j < MM else 0) if i < MM else 2 * ((Gm(i - MM, j) + Gm(j, i - MM)) / 2) if j < MM else (real(1) if i - MM == j - MM else 0) - Qm(i - MM, j - MM) - Gm(i - MM, j - MM))
@table(MM, N1())
def Es(k: Nat, p: Nat) -> Real:
    return sum(Em(k, q) * S2(p, q) for q in range(N1()))
@table(MM, MM)
def Qe(k: Nat, l: Nat) -> Real:
    return Qm(k, l) * sum(Em(k, p) * Es(l, p) for p in range(N1()))
@table(NO(), NO())
def Sp(i: Nat, j: Nat) -> Real:
    return sum(Ph(i, p) * sum(Ph(j, q) * S2(p, q) for q in range(N1())) for p in range(N1()))
@table(MM, N1())
def Y1(k: Nat, q: Nat) -> Real:
    return sum(Qe(k, l) * Ph(l // KM(), q) for l in range(MM))
@table(MM, N1())
def Y2(k: Nat, q: Nat) -> Real:
    return sum(Qm(k, l) * Sp(k // KM(), l // KM()) * Em(l, q) for l in range(MM))
def Mq(p: Nat, q: Nat) -> Real:
    return sum(Lm(a) * (Cp(a, p) * Cp(a, q)) for a in range(4)) + sum(0 if Bm(i, q) == 0 else Xa(i, p) * Ph(i, q) - Ta(i) * (Ph(i, p) * Ph(i, q)) - sum(Xb(i, k, p) * E3(i, k, q) + Tb(i) * (E3(i, k, p) * E3(i, k, q)) for k in range(KM())) for i in range(NO())) + sum(0 if Bm(k // KM(), p) == 0 else 0.5 * (Em(k, p) * Y2(k, q)) - 0.5 * (Ph(k // KM(), p) * Y1(k, q)) - Sp(k // KM(), k // KM()) * (Em(k, p) * Em(k, q)) for k in range(MM))
NL = NF() + (NJ() + NU())
def Li(i: Nat) -> Nat:
    return Fi(i) if i < NF() else Ki(i - NF()) if i - NF() < NJ() else Ui(i - NF() - NJ())
@table(NL)
def Lc(i: Nat) -> Real:
    return Sv(i) if i < NF() else -Kc(i - NF()) / 2 if i - NF() < NJ() else Uc(i - NF() - NJ())
def PR(a: Nat, r: Real, s: Real, k: Nat) -> Real:
    return (qm_below_soft(-NZ(a), exp(Mu(a)), 7, r, s, k) if a < 10 else 0) + sum(qm_below_gaussian(Lc(i), Ex(Li(i)), 7, r, s, k) if Cn(Li(i)) == a else 0 for i in range(NL))
assert NK() == NJ() + 4 * NG() and 10 <= NCe() and all(Cn(Li(i)) < NCe() for i in range(NL))
assert all(Cst(a) <= PR(a, Ms(i), Ms(i + 1), 0) + sum(min(0, PR(a, Ms(i), Ms(i + 1), k + 1)) for k in range(7)) for a in range(NCe()) for i in range(NMs()))
C0 = sum(Cst(a) for a in range(NCe()))
EMany = ENuc + 32 * C0 + sum(Ce(a) for a in range(4)) - sum(Res(i) for i in range(NO())) - Gm(MM, MM) / 2

def K2() -> Nat: ...
def NZe() -> Nat: ...
def NUc() -> Nat: ...
def Ucl(a: Nat) -> Nat: ...
def Ucc(c: Nat) -> Nat: ...
def Us(a: Nat, b: Nat) -> Nat: ...
def Ze(i: Nat, p: Nat) -> Real: ...
def L2(i: Nat, p: Nat) -> Real: ...
def Uu(i: Nat, p: Nat) -> Real: ...
def Ww(i: Nat, j: Nat) -> Real: ...
Rho = Par(6)
Al2 = exp(Par(7))
Del = exp(Par(8))
KT = K1() + K2()
ND = N1() + (N1() + N2())
assert Eps + Al1 + Al2 + 2 * HT <= 1 and De0 + (Al1 + Al2) * Kap + Del + 2 * HS + Rho <= 0 and N1() <= N2() and all(Cl(Ui(a)) == Ucc(Ucl(a)) for a in range(NU()))
@table(N1(), N1())
def Mz(p: Nat, q: Nat) -> Real:
    return Mq(p, q) + sum(Ze(i, p) * Ze(i, q) for i in range(NZe()))
@table(N1(), N1())
def My(p: Nat, q: Nat) -> Real:
    return (Mz(p, q) + Mz(q, p)) / 2
assert psd(N1(), lambda p, q: My(p, q) + sum(L2(i, p) * L2(i, q) for i in range(K2())))
@table(N1(), N1())
def U2(p: Nat, q: Nat) -> Real:
    return 0 if p < q else sum(Uc(a) * S3(p, q, Ui(a)) for a in range(NU()))
def Uy(p: Nat, q: Nat) -> Real:
    return U2(max(p, q), min(p, q))
@table(N1(), N2())
def Ua(p: Nat, j: Nat) -> Real:
    def f(i: Nat) -> Real:
        d = D3(p, i, j)
        return Pk(p, i) * Ov(Pp(p, i), Ex(j), d) * (Kin(Pp(p, i), Ex(j), d) + Kap)
    return sum(Uc(a) * f(Ui(a)) for a in range(NU()))
@table(NU(), NU())
def Uw(a: Nat, b: Nat) -> Real:
    return Wt(a, b) * (Uc(a) * Uc(b)) * Pk(Ui(a), Ui(b))
EU = sum(abs(Uw(a, b)) if Us(a, b) == 0 else 0 for a in range(NU()) for b in range(a + 1))
def U4(p: Nat, q: Nat) -> Real:
    @table(NUc(), NUc())
    def x(c: Nat, d: Nat) -> Real:
        return 0 if c < d else P32(PI / (Ec(Ucc(c)) + Ec(Ucc(d)) + Pp(p, q)))
    @table(NUc(), NUc())
    def y(c: Nat, d: Nat) -> Real:
        return 0 if c < d else -((Ec(Ucc(c)) + Ec(Ucc(d))) * Pp(p, q) / (Ec(Ucc(c)) + Ec(Ucc(d)) + Pp(p, q)))
    return Pk(p, q) * sum(0 if Us(a, b) == 0 else Uw(a, b) * (x(max(Ucl(a), Ucl(b)), min(Ucl(a), Ucl(b))) * exp(y(max(Ucl(a), Ucl(b)), min(Ucl(a), Ucl(b))) * D4(Ui(a), Ui(b), p, q))) for a in range(NU()) for b in range(a + 1)) + EU * S2(p, q)
@table(N1(), N1())
def U5(p: Nat, q: Nat) -> Real:
    return 0 if p < q else U4(p, q)
def Gd(i: Nat, j: Nat) -> Real:
    a = i - N1()
    b = j - N1()
    c = a - N1()
    d = b - N1()
    return (S2(i, j) if j < N1() else Uy(i, b) if b < N1() else A2(d, i)) if i < N1() else (Uy(j, a) if j < N1() else U5(max(a, b), min(a, b)) if b < N1() else Ua(a, d)) if a < N1() else (A2(c, j) if j < N1() else Ua(b, c) if b < N1() else S2(c, d) * (Kin2(Ex(c), Ex(d), Dd(c, d)) + Kap * Kin(Ex(c), Ex(d), Dd(c, d))) + Kap * A2(c, d))
@table(ND, ND)
def Gw(i: Nat, j: Nat) -> Real:
    return Wt(i, j) * Gd(i, j)
@table(N2(), N2())
def Aw(i: Nat, j: Nat) -> Real:
    return Wt(i, j) * A2(i, j)
@table(KT, N1())
def Lb(i: Nat, p: Nat) -> Real:
    return 0 if i < K1() else L2(i - K1(), p)
@table(KT, N2())
def Lq(i: Nat, j: Nat) -> Real:
    return Wc(i, j) if i < K1() else 0
@table(KT, N1())
def Lx(i: Nat, p: Nat) -> Real:
    return sum(Wc(i, j) * A2(j, p) for j in range(N2())) if i < K1() else sum(L2(i - K1(), q) * S2(q, p) for q in range(N1()))
@table(KT, KT)
def Lu(i: Nat, l: Nat) -> Real:
    return sum(Uu(i, p) * Lx(l, p) for p in range(N1()))
@table(KT, N1())
def Be(i: Nat, p: Nat) -> Real:
    return sum(Uu(i, q) * S2(p, q) for q in range(N1()))
@table(KT, N1())
def Mb(i: Nat, p: Nat) -> Real:
    return sum(Be(i, q) * My(q, p) for q in range(N1()))
@table(KT, ND)
def Rr(i: Nat, j: Nat) -> Real:
    c = j - N1() - N1()
    return Lb(i, j) - sum(Lu(i, K1() + l) * L2(l, j) for l in range(K2())) + (Kap + Rho) * Uu(i, j) - Mb(i, j) if j < N1() else Uu(i, j - N1()) if j - N1() < N1() else Lq(i, c) - sum(Lu(i, l) * Wc(l, c) for l in range(K1())) - Al2 * Ww(i, c) - (Uu(i, c) if c < N1() else 0)
@table(KT, ND)
def Rg(i: Nat, j: Nat) -> Real:
    return sum(Rr(i, l) * Gw(j, l) for l in range(j + 1))
@table(N1(), N1())
def Hq(p: Nat, q: Nat) -> Real:
    return S2(p, q) * Kin(Ex(p), Ex(q), Dd(p, q)) - Rho * S2(p, q) - Uy(p, q) - 2 * sum(NZ(a) * (S2(p, q) * (Soft(sqrt(Pp(p, q)), DN(p, q, a)) - Soft(sqrt(Pp(p, q) * exp(Mu(a)) ** 2 / (Pp(p, q) + exp(Mu(a)) ** 2)), DN(p, q, a)))) for a in range(10))
@table(KT, N1())
def Hu(i: Nat, p: Nat) -> Real:
    return sum(Uu(i, q) * Hq(p, q) for q in range(N1()))
@table(KT, N2())
def Wg(i: Nat, j: Nat) -> Real:
    return sum(Ww(i, l) * Aw(j, l) for l in range(j + 1))
assert psd(KT, lambda i, l: (real(1) if i == l else 0) + (sum(Uu(i, p) * Hu(l, p) for p in range(N1())) + sum(Lu(i, m) * Lu(l, m) for m in range(KT)) + sum(Mb(i, p) * Be(l, p) for p in range(N1()))) - 2 * Lu(l, i) - Al2 * sum(Ww(i, j) * Wg(l, j) for j in range(N2())) - 1 / Del * sum(Rr(i, j) * Rg(l, j) for j in range(ND)))
ELow = EMany + 32 * Rho - 2 * sum(Ze(i, p) * sum(Ze(i, q) * S2(p, q) for q in range(N1())) for i in range(NZe()) for p in range(N1()))

def NH() -> Nat: ...
def Hi(p: Nat) -> Nat: ...
def HC(i: Nat, p: Nat) -> Real: ...
@table(16, 16)
def HW(i: Nat, j: Nat) -> Real:
    return 0 if j < i else sum(HC(j, p) * sum(S2(Hi(p), Hi(q)) * HC(i, q) for q in range(NH())) for p in range(NH())) - sum(HW(k, j) * HW(k, i) / HW(k, k) for k in range(i))
@table(16, NH())
def HU(i: Nat, p: Nat) -> Real:
    return (HC(i, p) - sum(HW(k, i) / sqrt(HW(k, k)) * HU(k, p) for k in range(i))) / sqrt(HW(i, i))
@table(NH(), NH())
def HD(p: Nat, q: Nat) -> Real:
    return sum(HU(i, p) * HU(i, q) for i in range(16))
def H1(i: Nat, j: Nat) -> Real:
    return S2(i, j) * (Kin(Ex(i), Ex(j), Dd(i, j)) - sum(NZ(a) * Soft(sqrt(Pp(i, j)), DN(i, j, a)) for a in range(10)))
def H2(i: Nat, j: Nat, k: Nat, l: Nat) -> Real:
    return S2(i, j) * S2(k, l) * Soft(sqrt(Pp(i, j) * Pp(k, l) / (Pp(i, j) + Pp(k, l))), D4(i, j, k, l))
@table(NH(), NH())
def HF(p: Nat, r: Nat) -> Real:
    return 0 if p < r else sum(Wt(p, q) * sum(Wt(r, s) * ((4 * HD(p, q) * HD(r, s) - HD(p, s) * HD(q, r) - HD(p, r) * HD(q, s)) * H2(Hi(p), Hi(q), Hi(r), Hi(s))) for s in range(r + 1)) for q in range(p + 1))
EUp = ENuc + sum((HD(p, q) + HD(p, q)) * H1(Hi(p), Hi(q)) for p in range(NH()) for q in range(NH())) + sum(Wt(p, r) * HF(p, r) for p in range(NH()) for r in range(p + 1)) / 2
assert all(0 < HW(i, i) for i in range(16))

assert show(EUp) < -203.38
assert -217.907 <= show(ELow)
```

The certificate's arrays, by value or by size: Wc: 220 × 1250; Wd: 220; Ze: 16 × 429; L2: 406 × 429; Uu: 626 × 429; Ww: 626 × 1250; Het: 10; Par: 9; NP = 2216; NCl = 591; Lg: 591; Cl: 2216; Cn: 2216; Cd: 1512 × 3; NH = 138; Hi: 138; HC: 16 × 138; NK = 40; NU = 195; NR = 677; Ki: 195; Kd: 195; Kcd: 195; Ui: 195; Uc: 195; Rs: 678; Rm: 677; Rb: 678; NB = 2211; NE = 151; NM = 6500; NT = 12; N1 = 429; N2 = 1250; K1 = 220; Eg: 3 × 152; Il: 2211 × 3; Ih: 2211 × 3; Bl: 2211; Own: 151 × 151 × 151; Gt: 12; Gc: 12; Ms: 992; NMs = 991; Mg: 401; NMg = 400; Mu: 10; NF = 593; NJ = 32; NZr = 329; Fi: 593; Zr: 32; Zm: 32 × 593; Zd: 32 × 329 × 593; NO = 16; KM = 40; Fm: 16 × 593; Bm: 16 × 429; Vd: 16 × 40 × 593; Tl: 16 × 2; NG = 2; NC = 11; Ci: 4 × 11; Cc: 4 × 11; Lm = [10.99559532725732, 7.373395691615073, 11.03352638034273, 26.10905969432655]; Sv: 593; Gm: 641 × 641; Qm: 640 × 640; NCe = 412; Cst: 412; K2 = 406; NZe = 16; NUc = 39; Ucl: 195; Ucc: 39; Us: 195 × 195; Ed: 16 × 40 × 429; Pd: 16 × 429; Xa: 16 × 429; Xb: 16 × 40 × 429.

The calls to `show` printed:

```text
[-203.3821696885076753397170 +/- 4.13e-4]
[-217.8597588407321256481763 +/- 5.18e-11]
```

## Proof

Comments that start with `-->` or `/->` are Lean's own output: what is new in the first goal and its hypotheses before the next tactic, apart from very long entries. In them, … is a subterm that hasn't changed since that goal or hypothesis was last shown.

```lean
-- Left out here: 1175 repetitive declarations (Config, unit, unitOf, …, pt).
section
open QM Finset Real Numerics
open scoped RealInnerProductSpace
noncomputable section
namespace Mol
@[simp] lemma pt_ap (f : ℕ → ℝ) (k : Fin 3) : pt f k = f k := by fin_cases k <;> rfl
lemma nsq (X Y : Space) : ‖X-Y‖^2 = (X 0-Y 0)^2+(X 1-Y 1)^2+(X 2-Y 2)^2 := by
  simp [EuclideanSpace.norm_sq_eq, Fin.sum_univ_three]
lemma n3 (f h : ℕ → ℝ) : ‖pt f-pt h‖^2 = N3 (f 0-h 0) (f 1-h 1) (f 2-h 2) := by
  rw [nsq]; simp [N3, sq]
def G (a : ℝ) (X : Space) (x : Space) : ℝ := exp (-a*‖x-X‖^2)
variable {a b : ℝ} {X Y : Space}
lemma G_pos (a X x) : 0 < G a X x := exp_pos _
lemma G_le (h : 0 ≤ a) (X x) : G a X x ≤ 1 := exp_le_one_iff.2 (by nlinarith [sq_nonneg ‖x-X‖])
lemma G_trial (h : 0 < a) (X) : Trial (G a X) := by unfold G; fun_prop (disch := positivity)
lemma G_h (a X x) : G a X x = hermiteGauss a 0 (X-x) := by rw [hermiteGauss_zero, norm_sub_rev, G]
def ctr (a b : ℝ) (X Y : Space) : Space := (a+b)⁻¹ • (a • X+b • Y)
lemma G_mul (h : 0 < a+b) (X Y x) : G a X x*G b Y x = exp (-(a*b/(a+b))*‖X-Y‖^2)*G (a+b) (ctr a b X Y) x := by
  simp only [G, ← exp_add, nsq]; congr 1; simp [ctr]; field_simp; ring
lemma p32 (h : 0 ≤ a) : √a^3 = P32 a := by rw [pow_succ, sq_sqrt h, P32]
lemma GG (ha : 0 < a) (hb : 0 ≤ b) (X Y) : ∫ x, G a X x*G b Y x = Ov a b (‖X-Y‖^2) := by
  simp only [G_h]; rw [hermiteGauss_overlap ha hb, p32 (by positivity)]; /-> ⊢ (-1) ^ (0 0 + 0 1 + 0 2) * P32 (π / (a + b)) * hermiteGauss (a * b / (a + b)) (0 + 0) (X - Y) = Ov a b (‖X - Y‖ ^ 2) -/ simp [hermiteGauss_zero, Ov, PI]
def ip (f h : Fn) : ℝ := ∫ x, f x*h x
lemma ip_comm (f h) : ip f h = ip h f := by simp [ip, mul_comm]
lemma ip_nn (f) : 0 ≤ ip f f := integral_nonneg fun _ => mul_self_nonneg _
def lc (n : ℕ) (c : ℕ → ℝ) (f : ℕ → Fn) (x : Space) : ℝ := ∑ i ∈ range n, c i*f i x
@[fun_prop] lemma lc_trial {n c} {f : ℕ → Fn} (h : ∀ i, Trial (f i)) : Trial (lc n c f) := by unfold lc; fun_prop
lemma sum_sw (n m : ℕ) (c : ℕ → ℝ) (d : ℕ → ℕ → ℝ) (f : ℕ → ℝ) : ∑ j ∈ range m, (∑ i ∈ range n, c i*d i j)*f j = ∑ i ∈ range n, c i*∑ j ∈ range m, d i j*f j := by
  simp only [sum_mul, mul_sum, mul_assoc]; exact sum_comm
structure Bil (B : Fn → Fn → ℝ) : Prop where
  symm : ∀ f h, B f h = B h f
  left : ∀ n c (f : ℕ → Fn) h, (∀ i, Trial (f i)) → Trial h → B (lc n c f) h = ∑ i ∈ range n, c i*B (f i) h
section
variable {B : Fn → Fn → ℝ} (H : Bil B) {f h u : Fn} {F E : ℕ → Fn}
include H
lemma Bil.right (n c) (hF : ∀ i, Trial (F i)) (hh : Trial h) : B h (lc n c F) = ∑ i ∈ range n, c i*B h (F i) := by
  simp only [H.symm h]; /-> ⊢ B (lc n c F) h = ∑ x ∈ range n, c x * B (F x) h -/ exact H.left _ _ _ _ hF hh
lemma Bil.both (n m c d) (hF : ∀ i, Trial (F i)) (hE : ∀ i, Trial (E i)) : B (lc n c F) (lc m d E) = ∑ i ∈ range n, c i*∑ j ∈ range m, d j*B (F i) (E j) := by
  rw [H.left _ _ _ _ hF (lc_trial hE)]; /-> ⊢ ∑ i ∈ range n, c i * B (F i) (lc m d E) = ∑ i ∈ range n, c i * ∑ j ∈ range m, d j * B (F i) (E j) -/ simp only [H.right _ _ hE (hF _)]
lemma Bil.qd (n c) (hF : ∀ i, Trial (F i)) (hE : ∀ i, Trial (E i)) : B (lc n c F) (lc n c E) = quad n (fun i j => B (F i) (E j)) c := by
  rw [H.both _ _ _ _ hF hE]; simp only [quad, mul_sum]; congr! 2; /-> a✝¹ : x✝¹ ∈ range n;  a✝ : x✝ ∈ range n  ⊢ c x✝¹ * (c x✝ * B (F x✝¹) (E x✝)) = c x✝¹ * B (F x✝¹) (E x✝) * c x✝ -/ ring
lemma Bil.two (a b : ℝ) (hf : Trial f) (hh : Trial h) (hu : Trial u) : B (fun x => a*f x+b*h x) u = a*B f u+b*B h u := by
  have := H.left 2 (fun i => if i=0 then a else b) (fun i => if i=0 then f else h) u (fun i => by split_ifs <;> assumption) hu
  --> this : B (lc 2 (fun i => if i = 0 then a else b) fun i => if i = 0 then f else h) u = ∑ i ∈ range 2, (if i = 0 then a else b) * B (if i = 0 then f else h) u
  unfold lc at this
  --> this : B (fun x => ∑ i ∈ range 2, (fun i => if i = 0 then a else b) i * (fun i => if i = 0 then f else h) i x) u = …
  simpa [sum_range_succ] using this
lemma Bil.sq (a b : ℝ) (hf : Trial f) (hh : Trial h) : B (fun x => a*f x+b*h x) (fun x => a*f x+b*h x) = a^2*B f f+2*a*b*B f h+b^2*B h h := by
  rw [H.two a b hf hh (by fun_prop), H.symm f, H.symm h, H.two a b hf hh hf, H.two a b hf hh hh, H.symm h f]; /-> ⊢ a * (a * B f f + b * B f h) + b * (a * B f h + b * B h h) = a ^ 2 * B f f + 2 * a * b * B f h + b ^ 2 * B h h -/ ring
lemma Bil.sub (hf : Trial f) (hh : Trial h) (hu : Trial u) : B (fun x => f x-h x) u = B f u-B h u := by
  simpa [sub_eq_add_neg] using H.two 1 (-1) hf hh hu
lemma Bil.subsq (hf : Trial f) (hh : Trial h) : B (fun x => f x-h x) (fun x => f x-h x) = B f f-2*B f h+B h h := by
  simpa [sub_eq_add_neg] using H.sq 1 (-1) hf hh
lemma Bil.cs (P : ∀ f, Trial f → 0 ≤ B f f) (ha : 0 < a) (hf : Trial f) (hh : Trial h) : 2*B f h ≤ B f f/a+a*B h h := by
  have := P (fun x => 1*f x+(-a)*h x) (by fun_prop)
  --> this : 0 ≤ B (fun x => 1 * f x + -a * h x) fun x => 1 * f x + -a * h x
  rw [H.sq _ _ hf hh] at this
  --> this : 0 ≤ 1 ^ 2 * B f f + 2 * 1 * -a * B f h + (-a) ^ 2 * B h h
  rw [← sub_le_iff_le_add, le_div_iff₀ ha]; /-> ⊢ (2 * B f h - a * B h h) * a ≤ B f f -/ linarith
end
def wp (V f h : Fn) : ℝ := ∫ x, V x*(f x*h x)
lemma int_lc {V : Fn} (hV : Weight V) (n c) {F : ℕ → Fn} (hF : ∀ i, Trial (F i)) : ∫ x, V x*lc n c F x = ∑ i ∈ range n, c i*∫ x, V x*F i x := by
  simp only [lc, mul_sum, ← integral_const_mul, mul_left_comm (V _)]
  --> ⊢ ∫ (x : Space), ∑ x_1 ∈ range n, c x_1 * (V x * F x_1 x) = ∑ x ∈ range n, ∫ (a : Space), c x * (V a * F x a)
  exact integral_finsetSum _ fun i _ => by fun_prop
lemma bwp {V : Fn} (hV : Weight V) : Bil (wp V) := ⟨fun f h => by simp [wp, mul_comm], fun n c f h hf hh => by
  --> ⊢ wp V (lc n c f) h = ∑ i ∈ range n, c i * wp V (f i) h
  have := int_lc (V := fun x => V x*h x) (by fun_prop) n c hf
  --> this : ∫ (x : Space), V x * h x * lc n c f x = ∑ i ∈ range n, c i * ∫ (x : Space), V x * h x * f i x
  simpa only [wp, mul_assoc, mul_comm (h _)] using this⟩
lemma bip : Bil ip := by
  have := bwp (V := fun _ => 1) (by fun_prop)
  --> this : Bil (wp fun x => 1)
  unfold wp at this; simp only [one_mul] at this; /-> this : Bil fun f h => ∫ (x : Space), f x * h x -/ exact this
lemma bform {V : Fn} (hV : Weight V) : Bil (form₁ V) := ⟨fun f h => by simp [form₁, mul_comm], fun n c f h hf hh => by
  --> ⊢ form₁ V (lc n c f) h = ∑ i ∈ range n, c i * form₁ V (f i) h
  unfold lc
  --> ⊢ form₁ V (fun x => ∑ i ∈ range n, c i * f i x) h = ∑ i ∈ range n, c i * form₁ V (f i) h
  simpa using form₁_sum_sum hV (range n) (range 1) c (fun _ => 1) (w := fun _ => h) (fun i _ => hf i) (fun _ _ => hh)⟩
lemma wp_lc {f h : Fn} (n c) {F : ℕ → Fn} (hF : ∀ i, Weight (F i)) (hf : Trial f) (hh : Trial h) : wp (lc n c F) f h = ∑ i ∈ range n, c i*wp (F i) f h := by
  simp only [wp, lc, sum_mul, ← integral_const_mul, mul_assoc]
  --> ⊢ ∫ (x : Space), ∑ x_1 ∈ range n, c x_1 * (F x_1 x * (f x * h x)) = ∑ i ∈ range n, ∫ (a : Space), c i * (F i a * (f a * h a))
  exact integral_finsetSum _ fun i _ => by fun_prop
def TT : Fn → Fn → ℝ := form₁ fun _ => 0
lemma bT : Bil TT := bform (by fun_prop)
lemma form_eq' {V f h : Fn} (hV : Weight V) (hf : Trial f) (hh : Trial h) : form₁ V f h = TT f h+wp V f h := by
  rw [TT, form₁_eq hV hf hh, form₁_eq (by fun_prop) hf hh]; simp [wp]
lemma T_nn (f) : 0 ≤ TT f f := integral_nonneg fun x => by simp only [← sq]; simp; /-> ⊢ 0 ≤ ∑ x_1, pd (unit x_1) f x ^ 2 / 2 -/ positivity
def e2 (k : Fin 3) : Fin 3 → ℕ := Pi.single k 2
def TG (a : ℝ) (X x : Space) : ℝ := ∑ k, (-1/2)*hermiteGauss a (e2 k) (X-x)
lemma H_trial (ha : 0 < a) (l X) : Trial fun x => hermiteGauss a l (X-x) := trial_hermiteGauss ha (by fun_prop)
lemma TG_trial (ha : 0 < a) (X) : Trial (TG a X) := Trial.sum _ fun k _ => (H_trial ha _ X).const_mul _
lemma gd0 (p x) : qm_gauss_derivative 0 p x = 1 := by rw [qm_gauss_derivative]; simp
lemma gd1 (p x) : qm_gauss_derivative 1 p x = -2*p*x := by rw [qm_gauss_derivative]; simp
lemma gd2 (p x) : qm_gauss_derivative 2 p x = 4*p^2*x^2-2*p := by rw [qm_gauss_derivative]; simp [gd0, gd1]; ring
lemma gd4 (p x) : qm_gauss_derivative 4 p x = 16*p^4*x^4-48*p^3*x^2+12*p^2 := by
  rw [qm_gauss_derivative]; simp [gd2]; rw [qm_gauss_derivative]; simp [gd2, gd1]; ring
lemma T_G (ha : 0 < a) {f : Fn} (hf : Trial f) : TT (G a X) f = ip (TG a X) f := by
  have e : G a X = fun x => hermiteGauss a 0 (x-X) := by ext; /-> ⊢ G a X x✝ = hermiteGauss a 0 (x✝ - X) -/ rw [hermiteGauss_zero, G]
  have d (l k) : pd (unit k) (fun x => hermiteGauss a l (x-X)) = fun x => hermiteGauss a (l+Pi.single k 1) (x-X) := by
    ext x; rw [← pd_hermiteGauss]; /-> x : Space  ⊢ pd (unit k) (fun x => hermiteGauss a l (x - X)) x = pd (unit k) (hermiteGauss a l) (x - X) -/ simp only [pd, fderiv_comp_sub]
  refine green₁ [] (by fun_prop) (G_trial ha X) hf (TG_trial ha X).weight (fun x _ => ?_) fun x _ => ?_
  --> x : Space;  x✝ : x ∉ []  ⊢ ContDiffAt ℝ 2 (G a X) x
  · rw [e]; /-> ⊢ ContDiffAt ℝ 2 (fun x => hermiteGauss a 0 (x - X)) x -/ exact (contDiff_hermiteGauss.comp (contDiff_id.sub contDiff_const)).contDiffAt
  --> x : Space;  x✝ : x ∉ []  ⊢ -lap (G a X) x / 2 + 0 * G a X x = TG a X x
  · rw [e]; simp only [lap, d, TG]
    --> ⊢ (-∑ x_1, hermiteGauss a (0 + Pi.single x_1 1 + Pi.single x_1 1) (x - X)) / 2 + 0 * hermiteGauss a 0 (x - X) = ∑ k, -1 / 2 * hermiteGauss a (e2 k) (X - x)
    simp [Fin.sum_univ_three, hermiteGauss, Fin.prod_univ_three, e2, gd0, gd2, norm_sub_rev X x]; ring
lemma G_TG (ha : 0 < a) (hb : 0 < b) : ip (G a X) (TG b Y) = Ov a b (‖X-Y‖^2)*Kin a b (‖X-Y‖^2) := by
  have := integral_sum_mul_sum (μ := volume) (u := fun (_ : ℕ) x => hermiteGauss a 0 (X-x)) (w := fun k x => hermiteGauss b (e2 k) (Y-x)) (range 1) univ (fun _ => 1) (fun _ => -1/2) (fun _ _ _ _ => ((H_trial ha _ _).rapid.mul_slow (H_trial hb _ _).slow).integrable)
  --> this : ∫ (x : Space), (∑ i ∈ range 1, 1 * hermiteGauss a 0 (X - x)) * ∑ j, -1 / 2 * hermiteGauss b (e2 j) (Y - x) = ∑ i ∈ range 1, ∑ j, (1 * ∫ (x : Space), hermiteGauss a 0 (X - x) * hermiteGauss b (e2 j) (Y - x)) * (-1 / 2)
  simp only [sum_range_one, one_mul, hermiteGauss_overlap ha hb.le] at this
  --> this : ∫ (x : Space), hermiteGauss a 0 (X - x) * … = ∑ x, (-1) ^ (e2 x 0 + e2 x 1 + e2 x 2) * √(π / (a + b)) ^ 3 * hermiteGauss (a * b / (a + b)) (0 + e2 x) (X - Y) * (-1 / 2)
  simp only [ip, G_h, TG, this, Ov, Kin, PI]; rw [p32 (by positivity)]
  --> ⊢ ∑ x, (-1) ^ (e2 x 0 + e2 x 1 + e2 x 2) * P32 (π / (a + b)) * hermiteGauss (a * b / (a + b)) (0 + e2 x) (X - Y) * (-1 / 2) = P32 (π / (a + b)) * rexp (-(a * b / (a + b)) * ‖X - Y‖ ^ 2) * (a * b / (a + b) * (3 - 2 * (a * b / (a + b)) * ‖X - Y‖ ^ 2))
  generalize a*b/(a+b) = m
  --> m : ℝ
  --> ⊢ ∑ x, … * hermiteGauss m (0 + e2 x) (X - Y) * (-1 / 2) = P32 (π / (a + b)) * rexp (-m * ‖X - Y‖ ^ 2) * (m * (3 - 2 * m * ‖X - Y‖ ^ 2))
  simp [Fin.sum_univ_three, hermiteGauss, Fin.prod_univ_three, e2, gd0, gd2, nsq]; ring
lemma TG_TG (ha : 0 < a) (hb : 0 < b) : ip (TG a X) (TG b Y) = Ov a b (‖X-Y‖^2)*Kin2 a b (‖X-Y‖^2) := by
  simp only [ip, TG]
  --> ⊢ ∫ (x : Space), (∑ k, -1 / 2 * hermiteGauss a (e2 k) (X - x)) * ∑ k, -1 / 2 * hermiteGauss b (e2 k) (Y - x) = …
  rw [integral_sum_mul_sum _ _ _ _ (fun _ _ _ _ => ((H_trial ha _ _).rapid.mul_slow (H_trial hb _ _).slow).integrable)]
  --> ⊢ ∑ i, ∑ j, (-1 / 2 * ∫ (x : Space), hermiteGauss a (e2 i) (X - x) * hermiteGauss b (e2 j) (Y - x)) * (-1 / 2) = …
  simp only [hermiteGauss_overlap ha hb.le, Ov, Kin2, PI]; rw [p32 (by positivity)]
  --> ⊢ ∑ x, ∑ x_1, -1 / 2 * ((-1) ^ (e2 x_1 0 + e2 x_1 1 + e2 x_1 2) * P32 (π / (a + b)) * hermiteGauss (a * b / (a + b)) (e2 x + e2 x_1) (X - Y)) * (-1 / 2) = P32 (π / (a + b)) * rexp (-(a * b / (a + b)) * ‖X - Y‖ ^ 2) * (a * b / (a + b) * (a * b / (a + b)) * (15 - 20 * (a * b / (a + b)) * ‖X - Y‖ ^ 2 + 4 * (a * b / (a + b)) * (a * b / (a + b)) * ‖X - Y‖ ^ 2 * ‖X - Y‖ ^ 2))
  generalize a*b/(a+b) = m
  --> m : ℝ
  --> ⊢ ∑ x, ∑ x_1, -1 / 2 * (… * hermiteGauss m (e2 x + e2 x_1) (X - Y)) * (-1 / 2) = P32 (π / (a + b)) * rexp (-m * ‖X - Y‖ ^ 2) * (m * m * (15 - 20 * m * ‖X - Y‖ ^ 2 + 4 * m * m * ‖X - Y‖ ^ 2 * ‖X - Y‖ ^ 2))
  simp [Fin.sum_univ_three, hermiteGauss, Fin.prod_univ_three, e2, gd0, gd2, gd4, nsq]; ring
lemma soft_eq (m : ℝ) (X : Space) : Soft m (‖X‖^2) = 2*m/√π*boys 0 (m^2*‖X‖^2) := by
  simp only [Soft, PI]; split_ifs with h; /-> h : ‖X‖ ^ 2 < 1e-14  ⊢ 2 * m / √π * boys 0 (m ^ 2 * ‖X‖ ^ 2) = 2 * m / √π * boys 0 (m ^ 2 * ‖X‖ ^ 2) -/ rfl
  --> h : ¬‖X‖ ^ 2 < 1e-14  ⊢ erf (m * √(‖X‖ ^ 2)) / √(‖X‖ ^ 2) = 2 * m / √π * boys 0 (m ^ 2 * ‖X‖ ^ 2)
  rw [sqrt_sq (norm_nonneg _), ← softCoulomb_eq_erf, softCoulomb_eq_boys]
  --> ⊢ ‖X‖ ≠ 0
  intro e; rw [e] at h; /-> h : ¬0 ^ 2 < 1e-14;  e : ‖X‖ = 0  ⊢ False -/ norm_num at h
lemma hc0 (a X) : hermiteCoulomb 0 a 0 X = boys 0 (a*‖X‖^2) := by
  simp only [hermiteCoulomb, boys, hermiteGauss_zero]; congr 1; ext; simp; ring
lemma G_coul (ha : 0 < a) : ∫ x, 1/‖x-Y‖*G a X x = P32 (π/a)*Soft (√a) (‖X-Y‖^2) := by
  simp only [G_h]; rw [hermiteGauss_coulomb ha, hc0, soft_eq, sq_sqrt ha.le, P32, sqrt_div pi_pos.le]; /-> ⊢ 2 * π / a * boys 0 (a * ‖X - Y‖ ^ 2) = π / a * (√π / √a) * (2 * √a / √π * boys 0 (a * ‖X - Y‖ ^ 2)) -/ field_simp
lemma G_soft (ha : 0 < a) (hb : 0 ≤ b) : ∫ x, softCoulomb b ‖x-Y‖*G a X x = P32 (π/a)*Soft (√(a*b^2/(a+b^2))) (‖X-Y‖^2) := by
  simp only [G_h]; rw [hermiteGauss_softCoulomb ha hb, hc0, soft_eq, sq_sqrt (by positivity), P32, sqrt_div pi_pos.le, sqrt_div (by positivity), sqrt_mul ha.le, sqrt_sq hb]; /-> ⊢ 2 * π / a * (b / √(a + b ^ 2)) * boys 0 (a * b ^ 2 / (a + b ^ 2) * ‖X - Y‖ ^ 2) = π / a * (√π / √a) * (2 * (√a * b / √(a + b ^ 2)) / √π * boys 0 (a * b ^ 2 / (a + b ^ 2) * ‖X - Y‖ ^ 2)) -/ field_simp
lemma G_rep (ha : 0 < a) (hb : 0 < b) : ∫ x, ∫ y, G a X x*G b Y y/‖x-y‖ = P32 (π/a)*P32 (π/b)*Soft (√(a*b/(a+b))) (‖X-Y‖^2) := by
  simp only [G_h]; rw [hermiteGauss_repulsion ha hb, add_zero, hc0, soft_eq, sq_sqrt (by positivity)]
  --> ⊢ 2 * π ^ 2 * √(π / (a + b)) / (a * b) * ((-1) ^ (0 0 + 0 1 + 0 2) * boys 0 (a * b / (a + b) * ‖X - Y‖ ^ 2)) = P32 (π / a) * P32 (π / b) * (2 * √(a * b / (a + b)) / √π * boys 0 (a * b / (a + b) * ‖X - Y‖ ^ 2))
  simp only [P32, sqrt_div pi_pos.le, sqrt_div (mul_pos ha hb).le, sqrt_mul ha.le]; simp; /-> ⊢ 2 * π ^ 2 * (√π / √(a + b)) / (a * b) * … = π / a * (√π / √a) * (π / b * (√π / √b)) * (2 * (√a * √b / √(a + b)) / √π * …) -/ field_simp
def g (i : ℕ) (x : Space) : ℝ := G (Ex i) (pt (Px i)) x
lemma ex_pos (i) : 0 < Ex i := exp_pos _
lemma pp_pos (i j) : 0 < Pp i j := add_pos (ex_pos i) (ex_pos j)
@[fun_prop] lemma gt (i) : Trial (g i) := G_trial (ex_pos i) _
lemma g_pos (i x) : 0 < g i x := G_pos ..
lemma g_le (i x) : g i x ≤ 1 := G_le (ex_pos i).le ..
lemma gg (i j x) : g i x*g j x = Pk i j*G (Pp i j) (pt (Pc i j)) x := by
  rw [g, g, G_mul (pp_pos i j), n3]; congr 2; ext k; simp [ctr, Pc, Pp]; /-> k : Fin 3  ⊢ (Ex i + Ex j)⁻¹ * (Ex i * Px i ↑k) + (Ex i + Ex j)⁻¹ * (Ex j * Px j ↑k) = (Ex i * Px i ↑k + Ex j * Px j ↑k) / (Ex i + Ex j) -/ ring
lemma s2 (i j) : ip (g i) (g j) = S2 i j := by
  simp only [ip, g]; rw [GG (ex_pos i) (ex_pos j).le, n3]; /-> ⊢ Ov (Ex i) (Ex j) (N3 (Px i 0 - Px j 0) (Px i 1 - Px j 1) (Px i 2 - Px j 2)) = S2 i j -/ rfl
lemma s3 (i j k) : ∫ x, g i x*g j x*g k x = S3 i j k := by
  simp only [gg, mul_assoc, integral_const_mul]; simp only [g]; rw [GG (pp_pos i j) (ex_pos k).le, n3]; /-> ⊢ Pk i j * Ov (Pp i j) (Ex k) (N3 (Pc i j 0 - Px k 0) (Pc i j 1 - Px k 1) (Pc i j 2 - Px k 2)) = S3 i j k -/ rfl
lemma s4 (i j k l) : ∫ x, g i x*g j x*(g k x*g l x) = Pk i j*Pk k l*Ov (Pp i j) (Pp k l) (D4 i j k l) := by
  simp only [gg, mul_mul_mul_comm (Pk i j), integral_const_mul]; rw [GG (pp_pos i j) (pp_pos k l).le, n3]; /-> ⊢ Pk i j * Pk k l * Ov (Pp i j) (Pp k l) (N3 (Pc i j 0 - Pc k l 0) (Pc i j 1 - Pc k l 1) (Pc i j 2 - Pc k l 2)) = … -/ rfl
lemma t2 (i j) : TT (g i) (g j) = S2 i j*Kin (Ex i) (Ex j) (Dd i j) := by
  rw [bT.symm]; erw [T_G (ex_pos j) (gt i), ip_comm, G_TG (ex_pos i) (ex_pos j), n3]; /-> ⊢ Ov (Ex i) (Ex j) (N3 (Px i 0 - Px j 0) (Px i 1 - Px j 1) (Px i 2 - Px j 2)) * Kin (Ex i) (Ex j) (N3 (Px i 0 - Px j 0) (Px i 1 - Px j 1) (Px i 2 - Px j 2)) = S2 i j * Kin (Ex i) (Ex j) (Dd i j) -/ rfl
lemma wp_g (V i j) : wp V (g i) (g j) = Pk i j*∫ x, V x*G (Pp i j) (pt (Pc i j)) x := by
  simp only [wp, gg, mul_left_comm (V _), integral_const_mul]
def cl (a : ℕ) (x : Space) : ℝ := 1/‖x-pt (NX a)‖
@[fun_prop] lemma cl_w (a) : Weight (cl a) := by unfold cl; /-> ⊢ Weight fun x => 1 / ‖x - pt (NX a)‖ -/ fun_prop
lemma v2 (a i j) : wp (cl a) (g i) (g j) = S2 i j*Soft (√(Pp i j)) (DN i j a) := by
  simp only [wp_g, cl]; rw [G_coul (pp_pos i j), n3, S2, DN, PI]; /-> ⊢ Pk i j * (P32 (π / Pp i j) * Soft (√(Pp i j)) (N3 (Pc i j 0 - NX a 0) (Pc i j 1 - NX a 1) (Pc i j 2 - NX a 2))) = P32 (π / Pp i j) * Pk i j * Soft (√(Pp i j)) (N3 (Pc i j 0 - NX a 0) (Pc i j 1 - NX a 1) (Pc i j 2 - NX a 2)) -/ ring
lemma nuc : nuclei = nucleiOf 10 NZ NX := rfl
lemma enuc : nuclearRepulsion nuclei = ENuc := by rw [nuc, nuclearRepulsion_nucleiOf]; /-> ⊢ ∑ a ∈ range 10, ∑ b ∈ range a, NZ a * NZ b / √(∑ k ∈ range 3, (NX a k - NX b k) ^ 2) = ENuc -/ rfl
lemma vnuc (y : Space) : (nuclei.map fun n => n.1/‖y-n.2‖).sum = lc 10 NZ cl y := by
  rw [nuc, sum_nucleiOf]; /-> ⊢ ∑ a ∈ range 10, (NZ a, !₂[NX a 0, NX a 1, NX a 2]).1 / ‖y - (NZ a, !₂[NX a 0, NX a 1, NX a 2]).2‖ = lc 10 NZ cl y -/ simp only [lc, cl, pt, mul_one_div]
lemma tri2 (n : ℕ) (f : ℕ → ℕ → ℝ) : ∑ i ∈ range n, ∑ j ∈ range n, f i j = ∑ i ∈ range n, ∑ j ∈ range (i+1), Wt i j*((f i j+f j i)/2) := by
  induction n with
  --> ⊢ ∑ i ∈ range 0, ∑ j ∈ range 0, f i j = ∑ i ∈ range 0, ∑ j ∈ range (i + 1), Wt i j * ((f i j + f j i) / 2)
  | zero => simp
  | succ n ih =>
    --> ih : ∑ i ∈ range n, ∑ j ∈ range n, f i j = ∑ i ∈ range n, ∑ j ∈ range (i + 1), Wt i j * ((f i j + f j i) / 2)
    --> ⊢ ∑ i ∈ range (n + 1), ∑ j ∈ range (n + 1), f i j = ∑ i ∈ range (n + 1), …
    conv_rhs => rw [sum_range_succ, ← ih, sum_range_succ]
    --> ⊢ … = ∑ i ∈ range n, ∑ j ∈ range n, f i j + (∑ x ∈ range n, Wt n x * ((f n x + f x n) / 2) + Wt n n * ((f n n + f n n) / 2))
    rw [sum_congr rfl (f := fun j => Wt n j*((f n j+f j n)/2)) (g := fun j => f n j+f j n) fun j hj => by simp [Wt, (mem_range.1 hj).ne']; /-> j : ℕ;  hj : j ∈ range n  ⊢ 2 * ((f n j + f j n) / 2) = f n j + f j n -/ ring]
    --> ⊢ … = ∑ i ∈ range n, ∑ j ∈ range n, f i j + (∑ j ∈ range n, (f n j + f j n) + Wt n n * ((f n n + f n n) / 2))
    simp [sum_range_succ, sum_add_distrib, Wt]; /-> ⊢ ∑ x ∈ range n, ∑ j ∈ range n, f x j + ∑ j ∈ range n, f n j + (∑ x ∈ range n, f x n + f n n) = ∑ x ∈ range n, ∑ j ∈ range n, f x j + (∑ j ∈ range n, f n j + ∑ x ∈ range n, f x n + f n n) -/ ring
lemma tri (n : ℕ) (f : ℕ → ℕ → ℝ) (h : ∀ i j, f i j = f j i) : ∑ i ∈ range n, ∑ j ∈ range n, f i j = ∑ i ∈ range n, ∑ j ∈ range (i+1), Wt i j*f i j := by
  rw [tri2]; congr! 2 with i _ j; rw [h j]; ring
lemma mm {f : ℕ → ℕ → ℝ} (h : ∀ i j, f i j = f j i) (i j) : (if max i j < min i j then 0 else f (max i j) (min i j)) = f i j := by
  rw [if_neg (by omega)]; rcases le_total i j with e|e <;> simp [e, h i j]
lemma quad_tri {f : ℕ → ℕ → ℝ} (h : ∀ i j, f i j = f j i) (n x) : quad n (fun i j => if i<j then 0 else Wt i j*f i j) x = quad n f x := by
  unfold quad; rw [tri2]; symm; rw [tri2]; congr! 3 with i _ j
  --> i : ℕ;  a✝¹ : i ∈ range n;  j : ℕ;  a✝ : j ∈ range (i + 1)
  --> ⊢ (x i * f i j * x j + x j * f j i * x i) / 2 = (x i * … i j * x j + x j * (fun i j => if i < j then 0 else Wt i j * f i j) j i * x i) / 2
  rcases lt_trichotomy i j with e|rfl|e
  --> e : i < j
  · simp [Wt, e, e.ne', e.not_gt, h j i]; /-> ⊢ x i * f i j * x j + x j * f i j * x i = x j * (2 * f i j) * x i -/ ring
  --> a✝ : i ∈ range (i + 1)
  --> ⊢ (x i * f i i * x i + x i * f i i * x i) / 2 = (x i * … i i * x i + x i * … i i * x i) / 2
  · simp [Wt]
  --> e : j < i
  · simp [Wt, e, e.ne', e.not_gt, h j i]; /-> ⊢ x i * f i j * x j + x j * f i j * x i = x i * (2 * f i j) * x j -/ ring
lemma skip {p : Prop} [Decidable p] {x : ℝ} (h : p → x = 0) : (if p then 0 else x) = x := by
  split_ifs with e; exact (h e).symm; rfl
macro "sc " colGt i:ident colGt h:ident : tactic => `(tactic| refine Finset.sum_congr rfl fun $i $h => ?_)
macro "sc" : tactic => `(tactic| refine Finset.sum_congr rfl fun _ _ => ?_)
end Mol
end
end

-- Module Cell
def Cell.Facts : Prop :=
  (∀ «n» : ℕ, «n» < ((Numerics.«NR») + (1 : ℕ)) → (((Numerics.«Far» («n» + (1 : ℕ)) (64 : ℝ)) ≤ (Numerics.«Rb» «n»)) ∧ ((Numerics.«Bad» (60 : ℕ) («n» + (1 : ℕ)) (Numerics.«Rb» «n») (0 : ℝ) (0 : ℝ) (0 : ℝ) (64 : ℝ) (64 : ℝ) (64 : ℝ)) = (0 : ℕ)))) ∧
  (∀ «n» : ℕ, «n» < (Numerics.«NR») → (((0 : ℝ) < (Numerics.«Rm» «n»)) ∧ (((Numerics.«Rb» «n») ≤ ((((3 : ℝ) * ((Numerics.«Rm» «n») ^ (2 : ℕ))) - (Numerics.«Rs» «n»)) / ((2 : ℝ) * ((Numerics.«Rm» «n») ^ (3 : ℕ))))) ∧ ((Numerics.«Rb» («n» + (1 : ℕ))) ≤ ((((3 : ℝ) * ((Numerics.«Rm» «n») ^ (2 : ℕ))) - (Numerics.«Rs» («n» + (1 : ℕ)))) / ((2 : ℝ) * ((Numerics.«Rm» «n») ^ (3 : ℕ)))))))) ∧
  (((0 : ℕ) < (Numerics.«NR»)) ∧ (((Numerics.«Rs» (0 : ℕ)) = (0 : ℝ)) ∧ (((∑ «j» ∈ Finset.range (Numerics.«NK»), ((Numerics.«Kc» «j») / (Numerics.«Ka» «j»))) ^ (2 : ℕ)) < (Numerics.«Rs» (Numerics.«NR»))))) ∧
  True
section
open QM Finset Real Numerics
open scoped RealInnerProductSpace
noncomputable section
namespace Mol
def TF (n : ℕ) : Fn := lc (Tn n) (Tc n) fun j => g (Ti n j)
lemma crude (c : ℝ) {a d e : ℝ} (ha : 0 < a) (d0 : 0 ≤ d) (h : d ≤ e) : c*exp (-a*e) ≤ Crude c a d := by
  have := mul_le_mul_of_nonneg_left h ha.le
  --> this : a * d ≤ a * e
  unfold Crude; split_ifs with p q r
  --> p : c < 0  ⊢ c * rexp (-a * e) ≤ 0
  · nlinarith [exp_pos (-a*e)]
  --> p : ¬c < 0;  q : c < 1e-8  ⊢ c * rexp (-a * e) ≤ c
  · exact mul_le_of_le_one_right (not_lt.1 p) (exp_le_one_iff.2 (by nlinarith))
  --> p : ¬c < 0;  q : ¬c < 1e-8;  r : 30.0001 < a * d  ⊢ c * rexp (-a * e) ≤ c * 1e-9
  · refine mul_le_mul_of_nonneg_left ?_ (not_lt.1 p)
    --> ⊢ rexp (-a * e) ≤ 1e-9
    calc _ ≤ exp (-1)^30 := by rw [← exp_nat_mul]; /-> ⊢ rexp (-a * e) ≤ rexp (↑30 * -1) -/ exact exp_le_exp.2 (by push_cast; /-> ⊢ -a * e ≤ 30 * -1 -/ linarith)
      _ ≤ (1/2)^30 := pow_le_pow_left₀ (exp_pos _).le (by linarith [exp_neg_one_lt_d9]) _
      _ ≤ _ := by norm_num
  --> p : ¬c < 0;  q : ¬c < 1e-8;  r : ¬30.0001 < a * d  ⊢ c * rexp (-a * e) ≤ c * rexp (-a * d)
  · exact mul_le_mul_of_nonneg_left (exp_le_exp.2 (by linarith)) (not_lt.1 p)
lemma rem (c E : ℝ) {a t T q h : ℝ} (ha : 0 < a) (ht : |t| ≤ T) (T1 : T ≤ 1) (q0 : 0 ≤ q) (qh : q ≤ h) : c*exp (E+(t-a*q)) ≤ Rem c a T (c*exp E) h+c*exp E*t := by
  rw [exp_add, ← mul_assoc, Rem]; split_ifs with p <;> rw [← mul_add]
  --> p : 0 < c  ⊢ c * rexp E * rexp (t - a * q) ≤ c * rexp E * (1 + T * T * (0.5 + 0.223 * T) + t)
  · refine mul_le_mul_of_nonneg_left ((exp_le_exp.2 (by nlinarith : t-a*q ≤ t)).trans ?_) (by positivity)
    --> ⊢ rexp t ≤ 1 + T * T * (0.5 + 0.223 * T) + t
    have b := (abs_le.1 (Real.exp_bound (ht.trans T1) (n := 3) (by norm_num))).2
    --> b : rexp t - ∑ m ∈ range 3, t ^ m / ↑m.factorial ≤ |t| ^ 3 * (↑(Nat.succ 3) / (↑(Nat.factorial 3) * ↑3))
    norm_num [sum_range_succ, Nat.factorial] at b
    --> b : rexp t ≤ |t| ^ 3 * (2 / 9) + (1 + t + t ^ 2 / 2)
    have k (n) := pow_le_pow_left₀ (abs_nonneg t) ht n
    --> k : ∀ (n : ℕ), |t| ^ n ≤ T ^ n
    linarith [k 2, k 3, sq_abs t, pow_nonneg (abs_nonneg t) 3]
  --> p : ¬0 < c  ⊢ c * rexp E * rexp (t - a * q) ≤ c * rexp E * (1 - a * h + t)
  · exact mul_le_mul_of_nonpos_left (by nlinarith [add_one_le_exp (t-a*q)]) (by nlinarith [exp_pos E])
lemma amul (d : ℝ) {e u : ℝ} (h : |e| ≤ u) : |d*e| ≤ |d| *u := by rw [abs_mul]; gcongr
lemma ub (n) {x y z u v w : ℝ} {p : Space} (hx : |p 0-x| ≤ u) (hy : |p 1-y| ≤ v) (hz : |p 2-z| ≤ w) : TF n p ≤ Ub n x y z u v w := by
  unfold Ub; extract_lets h d t f e s
  --> h : ℝ;  d : ℕ → ℕ → ℝ;  t : ℕ → ℝ;  f : ℕ → ℕ;  e s : ℕ → ℝ
  --> ⊢ TF n p ≤ (∑ j ∈ range (Tn n), if f j = 0 then Rem (Tc n j) (Ex (Ti n j)) (t j) (e j) h else Crude (Tc n j) (Ex (Ti n j)) (N3 (max 0 (|d j 0| - u)) (max 0 (|d j 1| - v)) (max 0 (|d j 2| - w)))) + 2 * (s 0 * u + s 1 * v + s 2 * w)
  have d0 (j) : d j 0 = x-Px (Ti n j) 0 := rfl
  have d1 (j) : d j 1 = y-Px (Ti n j) 1 := rfl
  have d2 (j) : d j 2 = z-Px (Ti n j) 2 := rfl
  let L k := ∑ j ∈ range (Tn n), e j*Ex (Ti n j)*d j k
  have : -2*(L 0*(p 0-x)+L 1*(p 1-y)+L 2*(p 2-z)) ≤ 2*(s 0*u+s 1*v+s 2*w) := by
    have : ∀ k, s k = |L k| := fun _ => rfl
    simp only [this]; /-> ⊢ … ≤ 2 * (|L 0| * u + |L 1| * v + |L 2| * w) -/ linarith [(abs_le.1 (amul (L 0) hx)).1, (abs_le.1 (amul (L 1) hy)).1, (abs_le.1 (amul (L 2) hz)).1]
  refine le_trans ?_ (add_le_add le_rfl this)
  --> ⊢ TF n p ≤ … + -2 * (L 0 * (p.ofLp 0 - x) + L 1 * (p.ofLp 1 - y) + L 2 * (p.ofLp 2 - z))
  simp only [L, sum_mul, ← sum_add_distrib, mul_sum, TF, lc]
  --> ⊢ ∑ x ∈ range (Tn n), Tc n x * g (Ti n x) p ≤ ∑ x_1 ∈ range (Tn n), ((if f x_1 = 0 then Rem (Tc n x_1) (Ex (Ti n x_1)) (t x_1) (e x_1) h else Crude (Tc n x_1) (Ex (Ti n x_1)) (N3 (max 0 (|d x_1 0| - u)) (max 0 (|d x_1 1| - v)) (max 0 (|d x_1 2| - w)))) + -2 * (e x_1 * Ex (Ti n x_1) * d x_1 0 * (p.ofLp 0 - x) + e x_1 * Ex (Ti n x_1) * d x_1 1 * (p.ofLp 1 - y) + e x_1 * Ex (Ti n x_1) * d x_1 2 * (p.ofLp 2 - z)))
  refine sum_le_sum fun j _ => ?_
  --> j : ℕ;  x✝ : j ∈ range (Tn n)
  --> ⊢ Tc n j * g (Ti n j) p ≤ (if f j = 0 then Rem (Tc n j) (Ex (Ti n j)) (t j) (e j) h else Crude (Tc n j) (Ex (Ti n j)) (N3 (max 0 (|d j 0| - u)) (max 0 (|d j 1| - v)) (max 0 (|d j 2| - w)))) + -2 * (e j * Ex (Ti n j) * d j 0 * (p.ofLp 0 - x) + e j * Ex (Ti n j) * d j 1 * (p.ofLp 1 - y) + e j * Ex (Ti n j) * d j 2 * (p.ofLp 2 - z))
  have a0 := ex_pos (Ti n j)
  --> a0 : 0 < Ex (Ti n j)
  have ge : g (Ti n j) p = exp (-Ex (Ti n j)*((p 0-x+d j 0)^2+(p 1-y+d j 1)^2+(p 2-z+d j 2)^2)) := by simp [g, G, nsq, d0, d1, d2]
  rw [ge]
  --> ⊢ Tc n j * rexp (-Ex (Ti n j) * ((p.ofLp 0 - x + d j 0) ^ 2 + (p.ofLp 1 - y + d j 1) ^ 2 + (p.ofLp 2 - z + d j 2) ^ 2)) ≤ …
  by_cases c : f j = 0 <;> simp only [e, c, if_true, if_false]
  --> c : f j = 0
  --> ⊢ … ≤ Rem (Tc n j) (Ex (Ti n j)) (t j) (Tc n j * rexp (-Ex (Ti n j) * N3 (d j 0) (d j 1) (d j 2))) h + -2 * (Tc n j * rexp (-Ex (Ti n j) * N3 (d j 0) (d j 1) (d j 2)) * Ex (Ti n j) * d j 0 * (p.ofLp 0 - x) + Tc n j * rexp (-Ex (Ti n j) * N3 (d j 0) (d j 1) (d j 2)) * Ex (Ti n j) * d j 1 * (p.ofLp 1 - y) + Tc n j * rexp (-Ex (Ti n j) * N3 (d j 0) (d j 1) (d j 2)) * Ex (Ti n j) * d j 2 * (p.ofLp 2 - z))
  · have T : t j ≤ 1 := by
      by_contra k; simp only [f] at c; rw [if_neg fun q => k (by linarith [q.1])] at c; /-> c : 1 = 0;  k : ¬t j ≤ 1  ⊢ False -/ omega
    have k {e u : ℝ} (h : |e| ≤ u) := sq_le_sq' (abs_le.1 h).1 (abs_le.1 h).2
    --> k : ∀ {e u : ℝ}, |e| ≤ u → e ^ 2 ≤ u ^ 2
    have := rem (Tc n j) (-Ex (Ti n j)*N3 (d j 0) (d j 1) (d j 2)) (t := 2*Ex (Ti n j)* -(d j 0*(p 0-x)+d j 1*(p 1-y)+d j 2*(p 2-z))) (q := (p 0-x)^2+(p 1-y)^2+(p 2-z)^2) (h := h) a0
      (by rw [abs_mul, abs_neg, abs_of_pos (by positivity)]; exact mul_le_mul_of_nonneg_left ((abs_add_three ..).trans (add_le_add_three (amul _ hx) (amul _ hy) (amul _ hz))) (by positivity)) T (by positivity) (by simp only [h, N3]; /-> ⊢ (p.ofLp 0 - x) ^ 2 + (p.ofLp 1 - y) ^ 2 + (p.ofLp 2 - z) ^ 2 ≤ u * u + v * v + w * w -/ linarith [k hx, k hy, k hz])
    refine le_trans (le_of_eq ?_) (this.trans_eq (by ring))
    --> ⊢ … = Tc n j * rexp (-Ex (Ti n j) * N3 (d j 0) (d j 1) (d j 2) + (2 * Ex (Ti n j) * -(d j 0 * (p.ofLp 0 - x) + d j 1 * (p.ofLp 1 - y) + d j 2 * (p.ofLp 2 - z)) - Ex (Ti n j) * ((p.ofLp 0 - x) ^ 2 + (p.ofLp 1 - y) ^ 2 + (p.ofLp 2 - z) ^ 2)))
    congr 2; unfold N3; /-> ⊢ -Ex (Ti n j) * … = -Ex (Ti n j) * (d j 0 * d j 0 + d j 1 * d j 1 + d j 2 * d j 2) + … -/ ring
  --> c : ¬f j = 0
  --> ⊢ … ≤ … + -2 * (0 * Ex (Ti n j) * d j 0 * (p.ofLp 0 - x) + 0 * Ex (Ti n j) * d j 1 * (p.ofLp 1 - y) + 0 * Ex (Ti n j) * d j 2 * (p.ofLp 2 - z))
  · simp only [zero_mul, add_zero, mul_zero]
    --> ⊢ Tc n j * rexp (-Ex (Ti n j) * ((p.ofLp 0 - x + d j 0) ^ 2 + (p.ofLp 1 - y + d j 1) ^ 2 + (p.ofLp 2 - z + d j 2) ^ 2)) ≤ Crude (Tc n j) (Ex (Ti n j)) (N3 (max 0 (|d j 0| - u)) (max 0 (|d j 1| - v)) (max 0 (|d j 2| - w)))
    have k {e u : ℝ} (h : |e| ≤ u) (d : ℝ) : max 0 (|d|-u)^2 ≤ (e+d)^2 := by
      rw [← sq_abs (e+d)]; refine pow_le_pow_left₀ (le_max_left ..) (max_le (abs_nonneg _) ?_) 2
      --> ⊢ |d| - u ≤ |e + d|
      have := abs_sub (e+d) e; rw [add_sub_cancel_left] at this; /-> this : |d| ≤ |e + d| + |e| -/ linarith
    refine crude _ a0 (by simp only [N3, ← sq]; positivity) ?_
    --> ⊢ N3 (max 0 (|d j 0| - u)) (max 0 (|d j 1| - v)) (max 0 (|d j 2| - w)) ≤ … + (p.ofLp 2 - z + d j 2) ^ 2
    simp only [N3, ← sq]; /-> ⊢ max 0 (|d j 0| - u) ^ 2 + max 0 (|d j 1| - v) ^ 2 + max 0 (|d j 2| - w) ^ 2 ≤ … -/ exact add_le_add_three (k hx _) (k hy _) (k hz _)
lemma bad {n b} {p : Space} (m) : ∀ {x y z u v w : ℝ}, Bad m n b x y z u v w = 0 → |p 0-x| ≤ u → |p 1-y| ≤ v → |p 2-z| ≤ w → TF n p ≤ b := by
  have k {p x u : ℝ} (h : |p-x| ≤ u) : |p-(x-u/2)| ≤ u/2 ∨ |p-(x+u/2)| ≤ u/2 := by
    simp only [abs_le] at *; /-> h : -u ≤ p - x ∧ p - x ≤ u  ⊢ -(u / 2) ≤ p - (x - u / 2) ∧ p - (x - u / 2) ≤ u / 2 ∨ -(u / 2) ≤ p - (x + u / 2) ∧ p - (x + u / 2) ≤ u / 2 -/ rcases le_total p x with e|e <;> [left; right] <;> constructor <;> linarith
  induction m with
  --> ⊢ ∀ {x y z u v w : ℝ}, Bad 0 n b x y z u v w = 0 → …
  | zero => intro x y z u v w h; rw [Bad] at h; /-> x y z u v w : ℝ;  h : (if 0 = 0 then 1 else if Ub n x y z u v w < b then 0 else if v ≤ u ∧ w ≤ u then Bad (0 - 1) n b (x - u / 2) y z (u / 2) v w + Bad (0 - 1) n b (x + u / 2) y z (u / 2) v w else if w ≤ v then Bad (0 - 1) n b x (y - v / 2) z u (v / 2) w + Bad (0 - 1) n b x (y + v / 2) z u (v / 2) w else Bad (0 - 1) n b x y (z - w / 2) u v (w / 2) + Bad (0 - 1) n b x y (z + w / 2) u v (w / 2)) = 0 -/ simp at h
  | succ m ih =>
    --> ih : ∀ {x y z u v w : ℝ}, Bad m n b x y z u v w = 0 → |p.ofLp 0 - x| ≤ u → |p.ofLp 1 - y| ≤ v → |p.ofLp 2 - z| ≤ w → TF n p ≤ b
    --> ⊢ ∀ {x y z u v w : ℝ}, Bad (m + 1) n b x y z u v w = 0 → …
    intro x y z u v w h hx hy hz
    --> x y z u v w : ℝ;  h : Bad (m + 1) n b x y z u v w = 0;  hx : |p.ofLp 0 - x| ≤ u
    --> hy : |p.ofLp 1 - y| ≤ v;  hz : |p.ofLp 2 - z| ≤ w
    rw [Bad, if_neg (by omega), Nat.add_sub_cancel] at h; split_ifs at h with a
    --> a : Ub n x y z u v w < b;  h : 0 = 0
    · exact (ub n hx hy hz).trans a.le
    --> a : ¬Ub n x y z u v w < b;  h✝ : v ≤ u ∧ w ≤ u
    --> h : Bad m n b (x - u / 2) y z (u / 2) v w + Bad m n b (x + u / 2) y z (u / 2) v w = 0
    all_goals rw [Nat.add_eq_zero_iff] at h
    --> h : Bad m n b (x - u / 2) y z (u / 2) v w = 0 ∧ Bad m n b (x + u / 2) y z (u / 2) v w = 0
    · exact (k hx).elim (ih h.1 · hy hz) (ih h.2 · hy hz)
    --> h✝¹ : ¬(v ≤ u ∧ w ≤ u);  h✝ : w ≤ v
    --> h : Bad m n b x (y - v / 2) z u (v / 2) w = 0 ∧ Bad m n b x (y + v / 2) z u (v / 2) w = 0
    · exact (k hy).elim (ih h.1 hx · hz) (ih h.2 hx · hz)
    --> h✝¹ : ¬(v ≤ u ∧ w ≤ u);  h✝ : ¬w ≤ v
    --> h : Bad m n b x y (z - w / 2) u v (w / 2) = 0 ∧ Bad m n b x y (z + w / 2) u v (w / 2) = 0
    · exact (k hz).elim (ih h.1 hx hy) (ih h.2 hx hy)
lemma far (n) {r : ℝ} {p : Space} (k) (h : r ≤ |p k|) : TF n p ≤ Far n r := by
  unfold TF lc Numerics.Far; refine sum_le_sum fun j _ => ?_
  --> j : ℕ;  x✝ : j ∈ range (Tn n)
  --> ⊢ Tc n j * (fun j => g (Ti n j)) j p ≤ Crude (Tc n j) (Ex (Ti n j)) (Sq (max 0 (r - √(N3 (Px (Ti n j) 0) (Px (Ti n j) 1) (Px (Ti n j) 2)))))
  refine crude _ (ex_pos _) (mul_self_nonneg _) ?_
  --> ⊢ Sq (max 0 (r - √(N3 (Px (Ti n j) 0) (Px (Ti n j) 1) (Px (Ti n j) 2)))) ≤ ‖p - pt (Px (Ti n j))‖ ^ 2
  have e : N3 (Px (Ti n j) 0) (Px (Ti n j) 1) (Px (Ti n j) 2) = ‖pt (Px (Ti n j))-0‖^2 := by rw [nsq]; /-> ⊢ … = ((pt (Px (Ti n j))).ofLp 0 - WithLp.ofLp 0 0) ^ 2 + ((pt (Px (Ti n j))).ofLp 1 - WithLp.ofLp 0 1) ^ 2 + ((pt (Px (Ti n j))).ofLp 2 - WithLp.ofLp 0 2) ^ 2 -/ simp [N3, sq]
  rw [Sq, ← sq, e, sqrt_sq (norm_nonneg _), sub_zero]
  --> ⊢ max 0 (r - ‖pt (Px (Ti n j))‖) ^ 2 ≤ ‖p - pt (Px (Ti n j))‖ ^ 2
  refine pow_le_pow_left₀ (le_max_left ..) (max_le (norm_nonneg _) ?_) 2
  --> ⊢ r - ‖pt (Px (Ti n j))‖ ≤ ‖p - pt (Px (Ti n j))‖
  have : |p k| ≤ ‖p‖ := PiLp.norm_apply_le p k
  linarith [norm_sub_norm_le p (pt (Px (Ti n j)))]
lemma ka_pos (j) : 0 < Ka j := by have := ex_pos (Ki j); unfold Ka; /-> this : 0 < Ex (Ki j)  ⊢ 0 < Ex (Ki j) / 4 + rexp (Kd j) -/ positivity
lemma kc_nn (j) : 0 ≤ Kc j := abs_nonneg _
lemma kernel_le (h : Cell.Facts) {r : ℝ} (hr : 0 < r) (p : Space) : ∑ j ∈ range NK, Kc j*(exp (-Ka j*r^2)*g (Ki j) p) ≤ 1/r := by
  obtain ⟨a,b,⟨c,d,e⟩,-⟩ := h
  --> a : ∀ n < NR + 1, Far (n + 1) 64 ≤ Rb n ∧ Bad 60 (n + 1) (Rb n) 0 0 0 64 64 64 = 0
  --> b : ∀ n < NR, 0 < Rm n ∧ Rb n ≤ (3 * Rm n ^ 2 - Rs n) / (2 * Rm n ^ 3) ∧ Rb (n + 1) ≤ (3 * Rm n ^ 2 - Rs (n + 1)) / (2 * Rm n ^ 3)
  --> c : 0 < NR;  d : Rs 0 = 0;  e : (∑ j ∈ range NK, Kc j / Ka j) ^ 2 < Rs NR
  have node (n) (hn : n < NR+1) : ∑ j ∈ range NK, Kc j*exp (-Ka j*Rs n)*g (Ki j) p ≤ Rb n := by
    change TF (n+1) p ≤ _
    --> ⊢ TF (n + 1) p ≤ Rb n
    by_cases q : ∃ k, 64 ≤ |p k|
    --> q : ∃ k, 64 ≤ |p.ofLp k|
    · exact q.elim fun k q => (far _ k q).trans (a n hn).1
    --> q : ¬∃ k, 64 ≤ |p.ofLp k|
    · push Not at q; /-> q : ∀ (k : Fin 3), |p.ofLp k| < 64 -/ apply bad _ (a n hn).2 <;> simpa using (q _).le
  rcases le_total (r^2) (Rs NR) with q|q
  --> q : r ^ 2 ≤ Rs NR
  · obtain ⟨n,hn,i⟩ := exists_mesh_cell Rs c (x := r^2) ⟨by rw [d]; positivity, q⟩
    --> n : ℕ;  hn : n < NR;  i : r ^ 2 ∈ Set.Icc (Rs n) (Rs (n + 1))
    obtain ⟨s,t,s0,t0,st,E⟩ := Icc_subset_segment (𝕜 := ℝ) i
    --> s t : ℝ;  s0 : 0 ≤ s;  t0 : 0 ≤ t;  st : s + t = 1;  E : s • Rs n + t • Rs (n + 1) = r ^ 2
    obtain ⟨m0,l1,l2⟩ := b n hn
    --> m0 : 0 < Rm n;  l1 : Rb n ≤ (3 * Rm n ^ 2 - Rs n) / (2 * Rm n ^ 3)
    --> l2 : Rb (n + 1) ≤ (3 * Rm n ^ 2 - Rs (n + 1)) / (2 * Rm n ^ 3)
    simp only [smul_eq_mul] at E
    --> E : s * Rs n + t * Rs (n + 1) = r ^ 2
    refine le_trans ?_ ((add_le_add (mul_le_mul_of_nonneg_left ((node n (by omega)).trans l1) s0) (mul_le_mul_of_nonneg_left ((node (n+1) (by omega)).trans l2) t0)).trans ?_)
    --> ⊢ … ≤ s * ∑ j ∈ range NK, Kc j * rexp (-Ka j * Rs n) * g (Ki j) p + t * ∑ j ∈ range NK, Kc j * rexp (-Ka j * Rs (n + 1)) * g (Ki j) p
    · simp only [mul_sum, ← sum_add_distrib]; refine sum_le_sum fun j _ => ?_
      --> j : ℕ;  x✝ : j ∈ range NK
      --> ⊢ … ≤ s * (Kc j * rexp (-Ka j * Rs n) * g (Ki j) p) + t * (Kc j * rexp (-Ka j * Rs (n + 1)) * g (Ki j) p)
      have := convexOn_exp.2 (Set.mem_univ (-Ka j*Rs n)) (Set.mem_univ (-Ka j*Rs (n+1))) s0 t0 st
      --> this : rexp (s • (-Ka j * Rs n) + t • (-Ka j * Rs (n + 1))) ≤ s • rexp (-Ka j * Rs n) + t • rexp (-Ka j * Rs (n + 1))
      simp only [smul_eq_mul, mul_left_comm _ (-Ka j), ← mul_add, E] at this
      --> this : rexp (-Ka j * r ^ 2) ≤ s * rexp (-Ka j * Rs n) + t * rexp (-Ka j * Rs (n + 1))
      linarith [mul_le_mul_of_nonneg_left this (mul_nonneg (kc_nn j) (g_pos (Ki j) p).le)]
    --> ⊢ s * ((3 * Rm n ^ 2 - Rs n) / (2 * Rm n ^ 3)) + t * ((3 * Rm n ^ 2 - Rs (n + 1)) / (2 * Rm n ^ 3)) ≤ 1 / r
    · rw [← mul_div_assoc, ← mul_div_assoc, ← add_div, div_le_div_iff₀ (by positivity) hr]
      --> ⊢ (s * (3 * Rm n ^ 2 - Rs n) + t * (3 * Rm n ^ 2 - Rs (n + 1))) * r ≤ 1 * (2 * Rm n ^ 3)
      have : 0 ≤ (r-Rm n)^2*(r+2*Rm n) := by positivity
      linear_combination this+3*Rm n^2*r*st-r*E
  --> q : Rs NR ≤ r ^ 2
  · have := le_of_sq_le_sq (e.le.trans q) hr.le
    --> this : ∑ j ∈ range NK, Kc j / Ka j ≤ r
    calc _ ≤ (∑ j ∈ range NK, Kc j/Ka j)/r^2 := by
          rw [sum_div]; refine sum_le_sum fun j _ => ?_
          --> j : ℕ;  x✝ : j ∈ range NK  ⊢ Kc j * (rexp (-Ka j * r ^ 2) * g (Ki j) p) ≤ Kc j / Ka j / r ^ 2
          rw [div_div, div_eq_mul_inv]; refine mul_le_mul_of_nonneg_left ((mul_le_of_le_one_right (exp_pos _).le (g_le ..)).trans ?_) (kc_nn j)
          --> ⊢ rexp (-Ka j * r ^ 2) ≤ (Ka j * r ^ 2)⁻¹
          rw [neg_mul, exp_neg]; /-> ⊢ (rexp (Ka j * r ^ 2))⁻¹ ≤ (Ka j * r ^ 2)⁻¹ -/ exact inv_anti₀ (mul_pos (ka_pos j) (by positivity)) (by linarith [add_one_le_exp (Ka j*r^2)])
      _ ≤ r/r^2 := by gcongr
      _ = _ := by field_simp
end Mol
end
end

-- Module Ops
section
open QM Finset Real Numerics
open scoped RealInnerProductSpace
noncomputable section
namespace Mol
open Fock
variable {f h e φ v : Fn} {ψ : Config 32 → ℝ}
lemma ic' (s f) (X Y : Fock) : ⟪X, create s f Y⟫ = ⟪destroy s f X, Y⟫ := by
  rw [real_inner_comm, inner_create, real_inner_comm]
lemma cc_in (s t) (hf : Trial f) (hh : Trial h) (X Y : Fock) : ⟪create s f X, create t h Y⟫ = (if s=t then ip f h else 0)*⟪X,Y⟫-⟪destroy t h X, destroy s f Y⟫ := by
  rw [inner_create, destroy_create _ _ _ hf.rapid hh.rapid, inner_sub_right, real_inner_smul_right, ic']; rfl
lemma cc_s (s) (hf : Trial f) (hh : Trial h) (X Y : Fock) : ⟪create s f X, create s h Y⟫ = ip f h*⟪X,Y⟫-⟪destroy s h X, destroy s f Y⟫ := by
  rw [cc_in s s hf hh, if_pos rfl]
lemma inn (X : Fock) : 0 ≤ ⟪X,X⟫ := real_inner_self_nonneg
lemma c_le (s) (hf : Trial f) (X : Fock) : ⟪create s f X, create s f X⟫ ≤ ip f f*⟪X,X⟫ := by
  rw [cc_s s hf hf]; /-> ⊢ ip f f * ⟪X, X⟫ - ⟪(destroy s f) X, (destroy s f) X⟫ ≤ ip f f * ⟪X, X⟫ -/ linarith [inn (destroy s f X)]
def gam (Ψ : Fock) (f h : Fn) : ℝ := ∑ s ∈ range 2, ⟪destroy s f Ψ, destroy s h Ψ⟫
lemma d_lc (s n c) {F : ℕ → Fn} (hF : ∀ i, Trial (F i)) (X) : destroy s (lc n c F) X = ∑ i ∈ range n, c i • destroy s (F i) X :=
  destroy_sum s X (fun i _ => (hF i).rapid) c
lemma bgam (Ψ) : Bil (gam Ψ) := ⟨fun f h => sum_congr rfl fun _ _ => real_inner_comm .., fun n c f h hf _ => by
  --> ⊢ gam Ψ (lc n c f) h = ∑ i ∈ range n, c i * gam Ψ (f i) h
  simp only [gam, d_lc _ _ _ hf, sum_inner, real_inner_smul_left, mul_sum]; /-> ⊢ ∑ x ∈ range 2, ∑ x_1 ∈ range n, c x_1 * ⟪(destroy x (f x_1)) Ψ, (destroy x h) Ψ⟫ = ∑ i ∈ range n, ∑ i_1 ∈ range 2, c i * ⟪(destroy i_1 (f i)) Ψ, (destroy i_1 h) Ψ⟫ -/ exact sum_comm⟩
lemma gam_nn (Ψ f) : 0 ≤ gam Ψ f f := sum_nonneg fun _ _ => inn _
lemma gam_le {Ψ} (n : ⟪Ψ,Ψ⟫ = 1) (hf : Trial f) : gam Ψ f f ≤ 2*ip f f := by
  have this (s) := inn (create s f Ψ)
  --> this : ∀ (s : ℕ), 0 ≤ ⟪(create s f) Ψ, (create s f) Ψ⟫
  simp only [cc_s _ hf hf, n] at this
  --> this : ∀ (s : ℕ), 0 ≤ ip f f * 1 - ⟪(destroy s f) Ψ, (destroy s f) Ψ⟫
  simp only [gam, sum_range_succ, sum_range_zero]; /-> ⊢ 0 + ⟪(destroy 0 f) Ψ, (destroy 0 f) Ψ⟫ + ⟪(destroy 1 f) Ψ, (destroy 1 f) Ψ⟫ ≤ 2 * ip f f -/ linarith [this 0, this 1]
lemma gam_fit {Ψ} (n : ⟪Ψ,Ψ⟫ = 1) (hf : Trial f) (hh : Trial h) (he : Trial e) {t : ℝ} (ht : 0 < t) :
    gam Ψ f e-gam Ψ h e ≤ t*gam Ψ e e+(ip f f-2*ip f h+ip h h)/(2*t) := by
  have r : Trial fun x => f x-h x := by fun_prop
  have a := (bgam Ψ).cs (a := 2*t) (fun f _ => gam_nn Ψ f) (by positivity) r he
  --> a : 2 * gam Ψ (fun x => f x - h x) e ≤ (gam Ψ (fun x => f x - h x) fun x => f x - h x) / (2 * t) + 2 * t * gam Ψ e e
  have b := div_le_div_of_nonneg_right (gam_le n r) (by positivity : 0 ≤ 2*t)
  --> b : (gam Ψ (fun x => f x - h x) fun x => f x - h x) / (2 * t) ≤ (2 * ip (fun x => f x - h x) fun x => f x - h x) / (2 * t)
  rw [(bgam Ψ).sub hf hh he] at a; rw [bip.subsq hf hh, mul_div_assoc] at b; /-> a : 2 * (gam Ψ f e - gam Ψ h e) ≤ (gam Ψ (fun x => f x - h x) fun x => f x - h x) / (2 * t) + 2 * t * gam Ψ e e;  b : (gam Ψ (fun x => f x - h x) fun x => f x - h x) / (2 * t) ≤ 2 * ((ip f f - 2 * ip f h + ip h h) / (2 * t)) -/ linarith
def Eo (f h : Fn) (Ψ : Fock) : Fock := ∑ s ∈ range 2, create s f (destroy s h Ψ)
lemma Eo_mean (Ψ) : ⟪Ψ, Eo f h Ψ⟫ = gam Ψ f h := by simp only [Eo, inner_sum, ic', gam]
lemma Eo_comm (Ψ) (he : Trial e) (hf : Trial f) (hp : Trial φ) (hh : Trial h) :
    ⟪Eo e φ Ψ, Eo f h Ψ⟫ = ⟪Eo φ e Ψ, Eo h f Ψ⟫+ip e f*gam Ψ φ h-ip φ h*gam Ψ e f := by
  have k (s t) : ⟪destroy t f (destroy s φ Ψ), destroy s e (destroy t h Ψ)⟫ = ⟪destroy t h (destroy s e Ψ), destroy s φ (destroy t f Ψ)⟫ := by
    rw [destroy_destroy t s (f := f), destroy_destroy s t (f := e), inner_neg_neg, real_inner_comm]
  simp only [Eo, gam, inner_sum, sum_inner, cc_in _ _ he hf, cc_in _ _ hp hh, k]
  simp [sum_range_succ]; ring
lemma Eo_le (Ψ) (hp : Trial φ) : ⟪Eo φ e Ψ, Eo φ e Ψ⟫ ≤ 2*ip φ φ*gam Ψ e e := by
  have := inn (create 0 φ (destroy 0 e Ψ)-create 1 φ (destroy 1 e Ψ))
  --> this : 0 ≤ ⟪(create 0 φ) ((destroy 0 e) Ψ) - (create 1 φ) ((destroy 1 e) Ψ), (create 0 φ) ((destroy 0 e) Ψ) - (create 1 φ) ((destroy 1 e) Ψ)⟫
  simp only [Eo, gam, sum_range_succ, sum_range_zero, zero_add, real_inner_add_add_self, real_inner_sub_sub_self] at this ⊢
  --> this : 0 ≤ ⟪(create 0 φ) ((destroy 0 e) Ψ), (create 0 φ) ((destroy 0 e) Ψ)⟫ - 2 * ⟪(create 0 φ) ((destroy 0 e) Ψ), (create 1 φ) ((destroy 1 e) Ψ)⟫ + ⟪(create 1 φ) ((destroy 1 e) Ψ), (create 1 φ) ((destroy 1 e) Ψ)⟫
  --> ⊢ ⟪(create 0 φ) ((destroy 0 e) Ψ), (create 0 φ) ((destroy 0 e) Ψ)⟫ + 2 * ⟪(create 0 φ) ((destroy 0 e) Ψ), (create 1 φ) ((destroy 1 e) Ψ)⟫ + ⟪(create 1 φ) ((destroy 1 e) Ψ), (create 1 φ) ((destroy 1 e) Ψ)⟫ ≤ 2 * ip φ φ * (⟪(destroy 0 e) Ψ, (destroy 0 e) Ψ⟫ + ⟪(destroy 1 e) Ψ, (destroy 1 e) Ψ⟫)
  linarith [c_le 0 hp (destroy 0 e Ψ), c_le 1 hp (destroy 1 e Ψ)]
def Nu (v : Fn) (Ψ : Fock) : Fock := ∑ s ∈ range 2, number s v Ψ
lemma bdd (hv : Trial v) : ∃ C, ∀ y, |v y| ≤ C := by simpa using hv.rapid.decay 0
lemma Nu_X (Ψ) (hv : Trial v) (he : Trial e) (hp : Trial φ) : ⟪Nu v Ψ, Eo e φ Ψ-Eo φ e Ψ⟫ = gam Ψ (fun x => v x*e x) φ-gam Ψ (fun x => v x*φ x) e := by
  obtain ⟨C,hC⟩ := bdd hv
  --> C : ℝ;  hC : ∀ (y : Space), |v y| ≤ C
  have k (s t) := inner_number s (destroy t e Ψ) (destroy t φ Ψ) hv.measurable hC
  --> k : ∀ (s t : ℕ), ⟪(number s v) ((destroy t e) Ψ), (destroy t φ) Ψ⟫ = ⟪(destroy t e) Ψ, (number s v) ((destroy t φ) Ψ)⟫
  simp only [number_destroy _ _ _ he.rapid hv.measurable hC, number_destroy _ _ _ hp.rapid hv.measurable hC, real_inner_comm _ (destroy _ e Ψ), inner_sub_left] at k
  --> k : ∀ (s t : ℕ), ⟪(destroy t e) ((number s v) Ψ), (destroy t φ) Ψ⟫ - ⟪if t = s then (destroy t fun y => v y * e y) Ψ else 0, (destroy t φ) Ψ⟫ = ⟪(destroy t φ) ((number s v) Ψ), (destroy t e) Ψ⟫ - ⟪if t = s then (destroy t fun y => v y * φ y) Ψ else 0, (destroy t e) Ψ⟫
  have a := k 0 0; have b := k 0 1; have c := k 1 0; have d := k 1 1
  --> a : ⟪(destroy 0 e) ((number 0 v) Ψ), (destroy 0 φ) Ψ⟫ - ⟪if 0 = 0 then (destroy 0 fun y => v y * e y) Ψ else 0, (destroy 0 φ) Ψ⟫ = ⟪(destroy 0 φ) ((number 0 v) Ψ), (destroy 0 e) Ψ⟫ - ⟪if 0 = 0 then (destroy 0 fun y => v y * φ y) Ψ else 0, (destroy 0 e) Ψ⟫
  --> b : ⟪(destroy 1 e) ((number 0 v) Ψ), (destroy 1 φ) Ψ⟫ - ⟪if 1 = 0 then (destroy 1 fun y => v y * e y) Ψ else 0, (destroy 1 φ) Ψ⟫ = ⟪(destroy 1 φ) ((number 0 v) Ψ), (destroy 1 e) Ψ⟫ - ⟪if 1 = 0 then (destroy 1 fun y => v y * φ y) Ψ else 0, (destroy 1 e) Ψ⟫
  --> c : ⟪(destroy 0 e) ((number 1 v) Ψ), (destroy 0 φ) Ψ⟫ - ⟪if 0 = 1 then (destroy 0 fun y => v y * e y) Ψ else 0, (destroy 0 φ) Ψ⟫ = ⟪(destroy 0 φ) ((number 1 v) Ψ), (destroy 0 e) Ψ⟫ - ⟪if 0 = 1 then (destroy 0 fun y => v y * φ y) Ψ else 0, (destroy 0 e) Ψ⟫
  --> d : ⟪(destroy 1 e) ((number 1 v) Ψ), (destroy 1 φ) Ψ⟫ - ⟪if 1 = 1 then (destroy 1 fun y => v y * e y) Ψ else 0, (destroy 1 φ) Ψ⟫ = ⟪(destroy 1 φ) ((number 1 v) Ψ), (destroy 1 e) Ψ⟫ - ⟪if 1 = 1 then (destroy 1 fun y => v y * φ y) Ψ else 0, (destroy 1 e) Ψ⟫
  simp at a b c d
  --> a : … - ⟪(destroy 0 fun y => v y * e y) Ψ, (destroy 0 φ) Ψ⟫ = … - ⟪(destroy 0 fun y => v y * φ y) Ψ, (destroy 0 e) Ψ⟫
  --> b : ⟪(destroy 1 e) ((number 0 v) Ψ), (destroy 1 φ) Ψ⟫ = ⟪(destroy 1 φ) ((number 0 v) Ψ), (destroy 1 e) Ψ⟫
  --> c : ⟪(destroy 0 e) ((number 1 v) Ψ), (destroy 0 φ) Ψ⟫ = ⟪(destroy 0 φ) ((number 1 v) Ψ), (destroy 0 e) Ψ⟫
  --> d : … - ⟪(destroy 1 fun y => v y * e y) Ψ, (destroy 1 φ) Ψ⟫ = … - ⟪(destroy 1 fun y => v y * φ y) Ψ, (destroy 1 e) Ψ⟫
  simp only [Nu, Eo, gam, inner_sub_right, inner_sum, sum_inner, ic']
  --> ⊢ ∑ x ∈ range 2, ∑ x_1 ∈ range 2, ⟪(destroy x e) ((number x_1 v) Ψ), (destroy x φ) Ψ⟫ - ∑ x ∈ range 2, ∑ x_1 ∈ range 2, ⟪(destroy x φ) ((number x_1 v) Ψ), (destroy x e) Ψ⟫ = ∑ s ∈ range 2, ⟪(destroy s fun x => v x * e x) Ψ, (destroy s φ) Ψ⟫ - ∑ s ∈ range 2, ⟪(destroy s fun x => v x * φ x) Ψ, (destroy s e) Ψ⟫
  simp [sum_range_succ]; linarith
structure St (ψ : Config 32 → ℝ) : Prop where
  t : Test ψ
  p : Pauli 16 ψ
  n : ∫ x, ψ x^2 = 1
lemma St.one (S : St ψ) : ⟪embed 16 ψ, embed 16 ψ⟫ = 1 := by
  rw [inner_embed S.p S.t.rapid S.t.rapid, ← S.n]; /-> ⊢ ∫ (x : Config 32), ψ x * ψ x = ∫ (x : Config 32), ψ x ^ 2 -/ simp [sq]
def sm (v : Fn) (x : Config 32) : ℝ := ∑ i, v (x i)
lemma sl_i (hv : Trial v) (i : Fin 32) : Slow fun x : Config 32 => v (x i) := hv.slow.comp (by fun_prop)
@[fun_prop] lemma sm_slow (hv : Trial v) : Slow (sm v) := Slow.sum _ fun i _ => sl_i hv i
lemma St.nu (S : St ψ) (hv : Trial v) {χ : Config 32 → ℝ} (hχ : Rapid χ) (s) : ⟪number s v (embed 16 ψ), embed 16 χ⟫ = ∫ x, (∑ i with spin 16 i = s, v (x i))*ψ x*χ x := by
  obtain ⟨C,hC⟩ := bdd hv
  --> C : ℝ;  hC : ∀ (y : Space), |v y| ≤ C
  rw [inner_number _ _ _ hv.measurable hC, number_embed _ hχ hv.measurable hC, inner_embed S.p S.t.rapid (hχ.slow_mul (Slow.sum _ fun i _ => sl_i hv i))]
  --> ⊢ ∫ (x : Config 32), ψ x * ((∑ i with spin 16 i = s, v (x i)) * χ x) = …
  congr 1; ext; /-> x✝ : Config 32  ⊢ ψ x✝ * ((∑ i with spin 16 i = s, v (x✝ i)) * χ x✝) = (∑ i with spin 16 i = s, v (x✝ i)) * ψ x✝ * χ x✝ -/ ring
lemma St.nu' (S : St ψ) (hv : Trial v) {χ : Config 32 → ℝ} (hχ : Rapid χ) : ⟪Nu v (embed 16 ψ), embed 16 χ⟫ = ∫ x, sm v x*ψ x*χ x := by
  simp only [Nu, sum_inner, S.nu hv hχ]
  --> ⊢ ∑ x ∈ range 2, ∫ (x_1 : Config 32), (∑ i with spin 16 i = x, v (x_1 i)) * ψ x_1 * χ x_1 = …
  rw [← integral_finsetSum _ fun s _ => (hχ.slow_mul ((Slow.sum _ fun i _ => sl_i hv i).mul S.t.slow)).integrable]
  --> ⊢ ∫ (a : Config 32), ∑ i ∈ range 2, (∑ i with spin 16 i = i, v (a i)) * ψ a * χ a = …
  simp only [← sum_mul, ← sum_by_spin, sm]
lemma St.nu1 (S : St ψ) (hv : Trial v) : ⟪Nu v (embed 16 ψ), embed 16 ψ⟫ = mean (sm v) ψ := by
  rw [S.nu' hv S.t.rapid]; /-> ⊢ ∫ (x : Config 32), sm v x * ψ x * ψ x = mean (sm v) ψ -/ simp only [mean, sq, mul_assoc]
lemma St.nu2 (S : St ψ) (hv : Trial v) (hf : Trial f) : ⟪Nu v (embed 16 ψ), Nu f (embed 16 ψ)⟫ = mean (fun x => sm v x*sm f x) ψ := by
  obtain ⟨C,hC⟩ := bdd hf
  --> C : ℝ;  hC : ∀ (y : Space), |f y| ≤ C
  have r (s) := S.t.rapid.slow_mul (Slow.sum {i | spin 16 i = s} fun i _ => sl_i hf i)
  --> r : ∀ (s : ℕ), Rapid fun x => (∑ i with spin 16 i = s, f (x i)) * ψ x
  rw [Nu.eq_1 f]; simp only [inner_sum, number_embed _ S.t.rapid hf.measurable hC, S.nu' hv (r _)]
  --> ⊢ ∑ x ∈ range 2, ∫ (x_1 : Config 32), sm v x_1 * ψ x_1 * ((∑ i with spin 16 i = x, f (x_1 i)) * ψ x_1) = mean (fun x => sm v x * sm f x) ψ
  rw [← integral_finsetSum _ fun s _ => ((r s).slow_mul ((sm_slow hv).mul S.t.slow)).integrable]
  --> ⊢ ∫ (a : Config 32), ∑ i ∈ range 2, sm v a * ψ a * ((∑ i with spin 16 i = i, f (a i)) * ψ a) = mean (fun x => sm v x * sm f x) ψ
  simp only [← mul_sum, ← sum_mul, ← sum_by_spin, mean, sm]; congr 1; ext; /-> x✝ : Config 32  ⊢ (∑ i, v (x✝ i)) * ψ x✝ * ((∑ i, f (x✝ i)) * ψ x✝) = ((∑ i, v (x✝ i)) * ∑ i, f (x✝ i)) * ψ x✝ ^ 2 -/ ring
lemma St.int (S : St ψ) {V : Config 32 → ℝ} (hV : Weight V) : Integrable fun x => V x*ψ x^2 := by have := S.t; /-> this : Test ψ -/ fun_prop
lemma St.msum (S : St ψ) {ι} (s : Finset ι) {V : ι → Config 32 → ℝ} (hV : ∀ i, Weight (V i)) : mean (fun x => ∑ i ∈ s, V i x) ψ = ∑ i ∈ s, mean (V i) ψ := by
  simp only [mean, sum_mul]; /-> ⊢ ∫ (x : Fin 32 → Space), ∑ i ∈ s, V i x * ψ x ^ 2 = ∑ i ∈ s, ∫ (x : Fin 32 → Space), V i x * ψ x ^ 2 -/ exact integral_finsetSum _ fun i _ => S.int (hV i)
lemma mmul (c : ℝ) (V : Config 32 → ℝ) : mean (fun x => c*V x) ψ = c*mean V ψ := by simp only [mean, mul_assoc, integral_const_mul]
lemma St.madd (S : St ψ) {V W : Config 32 → ℝ} (hV : Weight V) (hW : Weight W) : mean (fun x => V x+W x) ψ = mean V ψ+mean W ψ := by
  simp only [mean, add_mul]; /-> ⊢ ∫ (x : Fin 32 → Space), V x * ψ x ^ 2 + W x * ψ x ^ 2 = (∫ (x : Fin 32 → Space), V x * ψ x ^ 2) + ∫ (x : Fin 32 → Space), W x * ψ x ^ 2 -/ exact integral_add (S.int hV) (S.int hW)
lemma St.mle (S : St ψ) {V W : Config 32 → ℝ} (hV : Weight V) (hW : Weight W) (h : ∀ᵐ x, V x ≤ W x) : mean V ψ ≤ mean W ψ :=
  integral_mono_ae (S.int hV) (S.int hW) (h.mono fun x h => mul_le_mul_of_nonneg_right h (sq_nonneg _))
lemma block {n m : ℕ} {A B C : ℕ → ℕ → ℝ} (h : psd (n+m) fun i j => if i < n then (if j < n then A i j else 0) else if j < n then 2*C (i-n) j else B (i-n) (j-n)) (x y : ℕ → Fock) :
    0 ≤ ∑ i ∈ range n, ∑ j ∈ range n, A i j*⟪x i,x j⟫+2*∑ i ∈ range m, ∑ j ∈ range n, C i j*⟪x j,y i⟫+∑ i ∈ range m, ∑ j ∈ range m, B i j*⟪y i,y j⟫ := by
  refine (Fock.sum_inner_nonneg h fun i => if i < n then x i else y (i-n)).trans_eq ?_
  --> ⊢ ∑ i ∈ range (n + m), ∑ j ∈ range (n + m), (if i < n then if j < n then A i j else 0 else if j < n then 2 * C (i - n) j else B (i - n) (j - n)) * ⟪if i < n then x i else y (i - n), if j < n then x j else y (j - n)⟫ = …
  have k (i) : ¬ n+i < n := by omega
  simp (config := {contextual := true}) only [sum_range_add, ← mem_range (n := n), if_true]
  simp (config := {contextual := true}) [k, sum_add_distrib, mul_sum, real_inner_comm (x _) (y _), mul_assoc, add_assoc]

lemma gbound (S : St ψ) {n m : ℕ} {C V Γ Q : ℕ → ℕ → ℝ} {F E P : ℕ → Fn} (hF : ∀ i, Trial (F i)) (hE : ∀ i, Trial (E i)) (hP : ∀ i, Trial (P i))
    (h1 : psd (n+(m+1)) fun i j => if i < n then (if j < n then C i j else 0) else if j < n then 2*V (i-n) j else Γ (i-n) (j-n))
    (h2 : psd (m+m) fun i j => if i < m then (if j < m then Q i j-Γ i j else 0) else if j < m then 2*((Γ (i-m) j+Γ j (i-m))/2) else (if i-m = j-m then 1 else 0)-Q (i-m) (j-m)-Γ (i-m) (j-m)) :
    2*mean (sm (lc n (V m) F)) ψ+2*∑ k ∈ range m, (gam (embed 16 ψ) (fun x => lc n (V k) F x*E k x) (P k)-gam (embed 16 ψ) (fun x => lc n (V k) F x*P k x) (E k))-Γ m m
    -∑ k ∈ range m, ∑ l ∈ range m, Q k l*ip (E k) (E l)*gam (embed 16 ψ) (P k) (P l)
    +∑ k ∈ range m, ∑ l ∈ range m, Q k l*ip (P k) (P l)*gam (embed 16 ψ) (E k) (E l)
    -2*∑ k ∈ range m, ip (P k) (P k)*gam (embed 16 ψ) (E k) (E k) ≤ mean (fun x => quad n C fun a => sm (F a) x) ψ := by
  have q : mean (fun x => quad n C fun a => sm (F a) x) ψ = ∑ i ∈ range n, ∑ j ∈ range n, C i j*⟪Nu (F i) (embed 16 ψ),Nu (F j) (embed 16 ψ)⟫ := by
    have w (i) := sm_slow (hF i)
    --> w : ∀ (i : ℕ), Slow (sm (F i))
    unfold quad; rw [S.msum _ fun _ => Slow.weight (by fun_prop)]; sc; rw [S.msum _ fun _ => Slow.weight (by fun_prop)]; sc
    --> x✝² : x✝³ ∈ range n;  x✝ : x✝¹ ∈ range n
    --> ⊢ mean (fun x => (fun a => sm (F a) x) x✝³ * C x✝³ x✝¹ * (fun a => sm (F a) x) x✝¹) ψ = C x✝³ x✝¹ * ⟪Nu (F x✝³) (embed 16 ψ), Nu (F x✝¹) (embed 16 ψ)⟫
    rw [S.nu2 (hF _) (hF _), ← mmul]; congr 1; ext; /-> x✝³ : x✝⁴ ∈ range n;  x✝¹ : x✝² ∈ range n;  x✝ : Fin 32 → Space  ⊢ (fun a => sm (F a) x✝) x✝⁴ * C x✝⁴ x✝² * (fun a => sm (F a) x✝) x✝² = C x✝⁴ x✝² * (sm (F x✝⁴) x✝ * sm (F x✝²) x✝) -/ ring
  have s : mean (sm (lc n (V m) F)) ψ = ∑ j ∈ range n, V m j*⟪Nu (F j) (embed 16 ψ),embed 16 ψ⟫ := by
    simp only [S.nu1 (hF _), ← mmul]; rw [← S.msum _ fun i => ((sm_slow (hF i)).const_mul _).weight]
    --> ⊢ mean (sm (lc n (V m) F)) ψ = mean (fun x => ∑ i ∈ range n, V m i * sm (F i) x) ψ
    congr 1; ext; simp only [sm, lc, mul_sum]; /-> x✝ : Config 32  ⊢ ∑ i, ∑ i_1 ∈ range n, V m i_1 * F i_1 (x✝ i) = ∑ i ∈ range n, ∑ i_1, V m i * F i (x✝ i_1) -/ exact sum_comm
  have o := S.one
  --> o : ⟪embed 16 ψ, embed 16 ψ⟫ = 1
  rw [q, s]; clear q s; generalize embed 16 ψ = Ψ at *
  --> Ψ : Fock;  o : ⟪Ψ, Ψ⟫ = 1  ⊢ (long)
  let X k := Eo (E k) (P k) Ψ-Eo (P k) (E k) Ψ
  have z (k) : ⟪Ψ,X k⟫ = 0 := by simp only [X, inner_sub_right, Eo_mean, (bgam Ψ).symm (E k), sub_self]
  have z' (k) : ⟪X k,Ψ⟫ = 0 := by rw [real_inner_comm, z]
  have a := block h1 (fun a => Nu (F a) Ψ) (fun k => -(if k ∈ range m then X k else Ψ))
  --> a : 0 ≤ ∑ i ∈ range n, ∑ j ∈ range n, C i j * ⟪Nu (F i) Ψ, Nu (F j) Ψ⟫ + 2 * ∑ i ∈ range (m + 1), ∑ j ∈ range n, V i j * ⟪Nu (F j) Ψ, -if i ∈ range m then X i else Ψ⟫ + ∑ i ∈ range (m + 1), ∑ j ∈ range (m + 1), Γ i j * ⟪-if i ∈ range m then X i else Ψ, -if j ∈ range m then X j else Ψ⟫
  --> ⊢ (long)
  simp (config := {contextual := true}) only [inner_neg_neg, sum_range_succ, if_true, notMem_range_self, if_false, z, z', o, mul_zero, add_zero, sum_const_zero] at a
  --> a : 0 ≤ … + 2 * (∑ x ∈ range m, ∑ x_1 ∈ range n, V x x_1 * ⟪Nu (F x_1) Ψ, -X x⟫ + ∑ x ∈ range n, V m x * ⟪Nu (F x) Ψ, -Ψ⟫) + (∑ x ∈ range m, ∑ x_1 ∈ range m, Γ x x_1 * ⟪X x, X x_1⟫ + (0 + Γ m m * 1))
  --> ⊢ (long)
  simp only [inner_neg_right, mul_neg, sum_neg_distrib] at a
  --> a : 0 ≤ … + 2 * (-∑ x ∈ range m, ∑ x_1 ∈ range n, V x x_1 * ⟪Nu (F x_1) Ψ, X x⟫ + -∑ x ∈ range n, V m x * ⟪Nu (F x) Ψ, Ψ⟫) + …
  --> ⊢ (long)
  have l (k) {u w : Fn} (hu : Trial u) (hw : Trial w) : gam Ψ (fun x => lc n (V k) F x*u x) w = ∑ j ∈ range n, V k j*gam Ψ (fun x => F j x*u x) w := by
    rw [← (bgam Ψ).left _ _ _ _ (fun _ => by fun_prop) hw]; congr 1; ext; /-> x✝ : Space  ⊢ lc n (V k) F x✝ * u x✝ = lc n (V k) (fun j x => F j x * u x) x✝ -/ simp only [lc, sum_mul, mul_assoc]
  have c (k) : gam Ψ (fun x => lc n (V k) F x*E k x) (P k)-gam Ψ (fun x => lc n (V k) F x*P k x) (E k) = ∑ j ∈ range n, V k j*⟪Nu (F j) Ψ,X k⟫ := by
    simp only [X, Nu_X Ψ (hF _) (hE k) (hP k), l k (hE k) (hP k), l k (hP k) (hE k), mul_sub, sum_sub_distrib]
  simp only [c]
  --> ⊢ 2 * ∑ j ∈ range n, V m j * ⟪Nu (F j) Ψ, Ψ⟫ + 2 * ∑ x ∈ range m, ∑ j ∈ range n, V x j * ⟪Nu (F j) Ψ, X x⟫ - Γ m m - ∑ k ∈ range m, ∑ l ∈ range m, Q k l * ip (E k) (E l) * gam Ψ (P k) (P l) + ∑ k ∈ range m, ∑ l ∈ range m, Q k l * ip (P k) (P l) * gam Ψ (E k) (E l) - 2 * ∑ k ∈ range m, ip (P k) (P k) * gam Ψ (E k) (E k) ≤ ∑ i ∈ range n, ∑ j ∈ range n, C i j * ⟪Nu (F i) Ψ, Nu (F j) Ψ⟫
  have b := block (A := fun i j => Q i j-Γ i j) (C := fun i j => (Γ i j+Γ j i)/2) (B := fun i j => (if i=j then 1 else 0)-Q i j-Γ i j) h2 (fun k => Eo (E k) (P k) Ψ) (fun k => Eo (P k) (E k) Ψ)
  --> b : 0 ≤ ∑ i ∈ range m, ∑ j ∈ range m, (Q i j - Γ i j) * ⟪Eo (E i) (P i) Ψ, Eo (E j) (P j) Ψ⟫ + 2 * ∑ i ∈ range m, ∑ j ∈ range m, (Γ i j + Γ j i) / 2 * ⟪Eo (E j) (P j) Ψ, Eo (P i) (E i) Ψ⟫ + ∑ i ∈ range m, ∑ j ∈ range m, ((if i = j then 1 else 0) - Q i j - Γ i j) * ⟪Eo (P i) (E i) Ψ, Eo (P j) (E j) Ψ⟫
  have d : ∑ k ∈ range m, ∑ l ∈ range m, (if k=l then 1 else 0)*⟪Eo (P k) (E k) Ψ,Eo (P l) (E l) Ψ⟫ ≤ 2*∑ k ∈ range m, ip (P k) (P k)*gam Ψ (E k) (E k) := by
    rw [mul_sum]; refine sum_le_sum fun k hk => ?_
    --> k : ℕ;  hk : k ∈ range m  ⊢ … ≤ 2 * (ip (P k) (P k) * gam Ψ (E k) (E k))
    simp only [ite_mul, zero_mul, sum_ite_eq, hk, if_true]; /-> ⊢ 1 * ⟪Eo (P k) (E k) Ψ, Eo (P k) (E k) Ψ⟫ ≤ 2 * (ip (P k) (P k) * gam Ψ (E k) (E k)) -/ linarith [Eo_le (e := E k) Ψ (hP k)]
  have w := sum_comm (s := range m) (t := range m) (f := fun i j => Γ i j*⟪Eo (E i) (P i) Ψ,Eo (P j) (E j) Ψ⟫)
  --> w : ∑ x ∈ range m, ∑ y ∈ range m, Γ x y * ⟪Eo (E x) (P x) Ψ, Eo (P y) (E y) Ψ⟫ = ∑ y ∈ range m, ∑ x ∈ range m, Γ x y * ⟪Eo (E x) (P x) Ψ, Eo (P y) (E y) Ψ⟫
  have xx (k l) : ⟪X k,X l⟫ = ⟪Eo (E k) (P k) Ψ,Eo (E l) (P l) Ψ⟫+⟪Eo (P k) (E k) Ψ,Eo (P l) (E l) Ψ⟫-⟪Eo (E k) (P k) Ψ,Eo (P l) (E l) Ψ⟫-⟪Eo (E l) (P l) Ψ,Eo (P k) (E k) Ψ⟫ := by
    simp only [X, inner_sub_left, inner_sub_right, real_inner_comm (Eo (E l) (P l) Ψ) (Eo (P k) (E k) Ψ)]; /-> ⊢ … - … - (⟪Eo (E k) (P k) Ψ, Eo (P l) (E l) Ψ⟫ - ⟪Eo (P k) (E k) Ψ, Eo (P l) (E l) Ψ⟫) = ⟪Eo (E k) (P k) Ψ, Eo (E l) (P l) Ψ⟫ + ⟪Eo (P k) (E k) Ψ, Eo (P l) (E l) Ψ⟫ - ⟪Eo (E k) (P k) Ψ, Eo (P l) (E l) Ψ⟫ - ⟪Eo (E l) (P l) Ψ, Eo (P k) (E k) Ψ⟫ -/ ring
  simp only [xx, Eo_comm Ψ (hE _) (hE _) (hP _) (hP _), div_mul_eq_mul_div, ← sum_div, mul_add, mul_sub, add_mul, sub_mul, sum_add_distrib, sum_sub_distrib, ← mul_assoc] at a b
  linarith
end Mol
end
end

-- Module Gem
section
open QM Finset Real Numerics
open scoped RealInnerProductSpace
noncomputable section
namespace Mol
open Fock
variable {f φ w : Fn} {ψ : Config 32 → ℝ}
def La (Ψ : Fock) (φ f h : Fn) : ℝ := ⟪destroy 1 h (destroy 0 f Ψ), destroy 1 φ (destroy 0 φ Ψ)⟫
lemma c_norm (s) (hf : Trial f) (X : Fock) : ‖create s f X‖ ≤ √(ip f f)*‖X‖ := by
  rw [← sq_le_sq₀ (by positivity) (by positivity), mul_pow, sq_sqrt (ip_nn f)]
  --> ⊢ ‖(create s f) X‖ ^ 2 ≤ ip f f * ‖X‖ ^ 2
  simpa only [real_inner_self_eq_norm_sq] using c_le s hf X
lemma dd_o (s) (hw : Trial w) (hp : Trial φ) (o : ip φ w = 0) (X Y : Fock) : ⟪destroy s w X, destroy s φ Y⟫ = -⟪create s φ X, create s w Y⟫ := by
  rw [cc_s s hp hw, o]; /-> ⊢ ⟪(destroy s w) X, (destroy s φ) Y⟫ = -(0 * ⟪X, Y⟫ - ⟪(destroy s w) X, (destroy s φ) Y⟫) -/ ring
lemma cd10 (hw : Trial w) (hp : Trial φ) (X : Fock) : create 1 φ (destroy 0 w X) = -destroy 0 w (create 1 φ X) := by
  rw [destroy_create _ _ _ hw.rapid hp.rapid]; /-> ⊢ (create 1 φ) ((destroy 0 w) X) = -((if 0 = 1 then ∫ (y : Space), w y * φ y else 0) • X - (create 1 φ) ((destroy 0 w) X)) -/ simp
lemma La_ww (Ψ) (n : ⟪Ψ,Ψ⟫ = 1) (hw : Trial w) (hp : Trial φ) (o : ip φ w = 0) : -(‖create 0 φ (create 1 φ Ψ)‖*ip w w) ≤ La Ψ φ w w := by
  rw [La, dd_o 1 hw hp o, cd10 hw hp, cd10 hp hw, inner_neg_neg, dd_o 0 hw hp o, neg_neg]
  --> ⊢ -(‖(create 0 φ) ((create 1 φ) Ψ)‖ * ip w w) ≤ ⟪(create 0 φ) ((create 1 φ) Ψ), (create 0 w) ((create 1 w) Ψ)⟫
  refine (abs_le.1 ((abs_real_inner_le_norm _ _).trans ?_)).1
  --> ⊢ ‖(create 0 φ) ((create 1 φ) Ψ)‖ * ‖(create 0 w) ((create 1 w) Ψ)‖ ≤ ‖(create 0 φ) ((create 1 φ) Ψ)‖ * ip w w
  gcongr
  --> ⊢ ‖(create 0 w) ((create 1 w) Ψ)‖ ≤ ip w w
  have : ‖Ψ‖ = 1 := by rw [norm_eq_sqrt_real_inner, n]; /-> ⊢ √1 = 1 -/ simp
  grw [c_norm 0 hw, c_norm 1 hw]; /-> ⊢ √(ip w w) * (√(ip w w) * ‖Ψ‖) ≤ ip w w -/ rw [this, mul_one, mul_self_sqrt (ip_nn w)]
lemma cross (s) (hw : Trial w) (hp : Trial φ) (o : ip φ w = 0) {X : Fock} (n : ⟪X,X⟫ ≤ 1) {t : ℝ} (ht : 0 < t) : -(ip w w/t)-t*⟪create s φ X, create s φ X⟫ ≤ 2*⟪destroy s w X, destroy s φ X⟫ := by
  rw [dd_o s hw hp o]
  --> ⊢ -(ip w w / t) - t * ⟪(create s φ) X, (create s φ) X⟫ ≤ 2 * -⟪(create s φ) X, (create s w) X⟫
  have a := inn (t • create s φ X-create s w X)
  --> a : 0 ≤ ⟪t • (create s φ) X - (create s w) X, t • (create s φ) X - (create s w) X⟫
  simp only [real_inner_sub_sub_self, real_inner_smul_left, real_inner_smul_right] at a
  --> a : 0 ≤ t * (t * ⟪(create s φ) X, (create s φ) X⟫) - 2 * (t * ⟪(create s φ) X, (create s w) X⟫) + ⟪(create s w) X, (create s w) X⟫
  have b := (c_le s hw X).trans (mul_le_of_le_one_right (ip_nn w) n)
  --> b : ⟪(create s w) X, (create s w) X⟫ ≤ ip w w
  have : 2*⟪create s φ X, create s w X⟫-t*⟪create s φ X, create s φ X⟫ ≤ ip w w/t := by rw [le_div_iff₀ ht]; /-> ⊢ (2 * ⟪(create s φ) X, (create s w) X⟫ - t * ⟪(create s φ) X, (create s φ) X⟫) * t ≤ ip w w -/ linarith
  linarith
def cen (φ f : Fn) (x : Space) : ℝ := f x*φ x-wp f φ φ*φ x
lemma cen_t (hp : Trial φ) (hf : Trial f) : Trial (cen φ f) := by unfold cen; /-> ⊢ Trial fun x => f x * φ x - wp f φ φ * φ x -/ fun_prop
lemma cen_s (hp : Trial φ) (hf : Trial f) (n : ip φ φ = 1) : ip φ (cen φ f) = 0 ∧ ip (cen φ f) (cen φ f) = wp (fun x => φ x*φ x) f f-wp f φ φ^2 := by
  have e : cen φ f = fun x => 1*(f x*φ x)+(-wp f φ φ)*φ x := by ext; simp [cen]; /-> x✝ : Space  ⊢ f x✝ * φ x✝ - wp f φ φ * φ x✝ = f x✝ * φ x✝ + -(wp f φ φ * φ x✝) -/ ring
  have a : ip (fun x => f x*φ x) φ = wp f φ φ := by simp only [ip, wp, mul_assoc]
  have b : ip (fun x => f x*φ x) (fun x => f x*φ x) = wp (fun x => φ x*φ x) f f := by simp only [ip, wp]; congr 1; ext; /-> x✝ : Space  ⊢ f x✝ * φ x✝ * (f x✝ * φ x✝) = φ x✝ * φ x✝ * (f x✝ * f x✝) -/ ring
  rw [ip_comm, e, bip.sq _ _ (by fun_prop) hp, bip.two _ _ (by fun_prop) hp hp, a, b, n]; /-> ⊢ 1 * wp f φ φ + -wp f φ φ * 1 = 0 ∧ 1 ^ 2 * wp (fun x => φ x * φ x) f f + 2 * 1 * -wp f φ φ * wp f φ φ + (-wp f φ φ) ^ 2 * 1 = … -/ constructor <;> ring
lemma d_cen (s) (hp : Trial φ) (hf : Trial f) (X) : destroy s (cen φ f) X = destroy s (fun x => f x*φ x) X-wp f φ φ • destroy s φ X := by
  have := d_lc s 2 (fun i => if i=0 then 1 else -wp f φ φ) (F := fun i => if i=0 then (fun x => f x*φ x) else φ) (fun i => by split_ifs <;> fun_prop) X
  --> this : (destroy s (lc 2 (fun i => if i = 0 then 1 else -wp f φ φ) fun i => if i = 0 then fun x => f x * φ x else φ)) X = ∑ i ∈ range 2, (if i = 0 then 1 else -wp f φ φ) • (destroy s (if i = 0 then fun x => f x * φ x else φ)) X
  unfold lc at this; unfold cen
  --> this : (destroy s fun x => ∑ i ∈ range 2, … i * (fun i => …) i x) X = …
  --> ⊢ (destroy s fun x => f x * φ x - wp f φ φ * φ x) X = …
  simpa [sum_range_succ, sub_eq_add_neg] using this
def L1 (Ψ : Fock) (φ f : Fn) : ℝ := La Ψ φ (fun x => f x*φ x) φ+La Ψ φ φ (fun x => f x*φ x)
lemma L1_lc (Ψ n c) {F : ℕ → Fn} (hp : Trial φ) (hF : ∀ i, Trial (F i)) : L1 Ψ φ (lc n c F) = ∑ i ∈ range n, c i*L1 Ψ φ (F i) := by
  have : (fun x => lc n c F x*φ x) = lc n c fun i x => F i x*φ x := by ext; /-> x✝ : Space  ⊢ lc n c F x✝ * φ x✝ = lc n c (fun i x => F i x * φ x) x✝ -/ simp only [lc, sum_mul, mul_assoc]
  have t (i) : Trial fun x => F i x*φ x := by fun_prop
  simp only [L1, La, this, d_lc _ _ _ t, map_sum, map_smul, sum_inner, real_inner_smul_left, mul_add, sum_add_distrib]
def LB (Ψ : Fock) (φ : Fn) (L w q : ℝ) : ℝ := 2*L-3*w*La Ψ φ φ φ-2*‖create 0 φ (create 1 φ Ψ)‖*(q-w)
lemma gem_end (Ψ) (n : ⟪Ψ,Ψ⟫ = 1) (hp : Trial φ) (hf : Trial f) (u : ip φ φ = 1) (q l : ℝ) (h1 : 0 < l-wp f φ φ) (h2 : 0 < 2*l-wp f φ φ) :
    wp f φ φ-2*l-2*((wp (fun x => φ x*φ x) f f-wp f φ φ^2)/(l-wp f φ φ))-(q-wp f φ φ)^2/(2*l-wp f φ φ)+l*gam Ψ φ φ ≤ LB Ψ φ (L1 Ψ φ f) (wp f φ φ) q := by
  obtain ⟨o,v⟩ := cen_s hp hf u
  --> o : ip φ (cen φ f) = 0;  v : ip (cen φ f) (cen φ f) = wp (fun x => φ x * φ x) f f - wp f φ φ ^ 2
  have k (s X) := cc_s s hp hp X X
  --> k : ∀ (s : ℕ) (X : Fock), ⟪(create s φ) X, (create s φ) X⟫ = ip φ φ * ⟪X, X⟫ - ⟪(destroy s φ) X, (destroy s φ) X⟫
  simp only [u, one_mul] at k
  --> k : ∀ (s : ℕ) (X : Fock), ⟪(create s φ) X, (create s φ) X⟫ = ⟪X, X⟫ - ⟪(destroy s φ) X, (destroy s φ) X⟫
  have le (s) : ⟪destroy s φ Ψ,destroy s φ Ψ⟫ ≤ 1 := by linarith [k s Ψ, inn (create s φ Ψ)]
  have a := cross 0 (cen_t hp hf) hp o (le 1) h1
  --> a : -(ip (cen φ f) (cen φ f) / (l - wp f φ φ)) - (l - wp f φ φ) * ⟪(create 0 φ) ((destroy 1 φ) Ψ), (create 0 φ) ((destroy 1 φ) Ψ)⟫ ≤ 2 * ⟪(destroy 0 (cen φ f)) ((destroy 1 φ) Ψ), (destroy 0 φ) ((destroy 1 φ) Ψ)⟫
  have b := cross 1 (cen_t hp hf) hp o (le 0) h1
  --> b : -(ip (cen φ f) (cen φ f) / (l - wp f φ φ)) - (l - wp f φ φ) * ⟪(create 1 φ) ((destroy 0 φ) Ψ), (create 1 φ) ((destroy 0 φ) Ψ)⟫ ≤ 2 * ⟪(destroy 1 (cen φ f)) ((destroy 0 φ) Ψ), (destroy 1 φ) ((destroy 0 φ) Ψ)⟫
  simp only [v, k, d_cen _ hp hf, inner_sub_left, real_inner_smul_left, destroy_destroy 0 1, inner_neg_neg] at a b
  --> a : -((wp (fun x => φ x * φ x) f f - wp f φ φ ^ 2) / (l - wp f φ φ)) - (l - wp f φ φ) * (⟪(destroy 1 φ) Ψ, (destroy 1 φ) Ψ⟫ - ⟪(destroy 1 φ) ((destroy 0 φ) Ψ), (destroy 1 φ) ((destroy 0 φ) Ψ)⟫) ≤ 2 * (⟪(destroy 1 φ) ((destroy 0 fun x => f x * φ x) Ψ), (destroy 1 φ) ((destroy 0 φ) Ψ)⟫ - wp f φ φ * ⟪(destroy 1 φ) ((destroy 0 φ) Ψ), (destroy 1 φ) ((destroy 0 φ) Ψ)⟫)
  --> b : -((wp (fun x => φ x * φ x) f f - wp f φ φ ^ 2) / (l - wp f φ φ)) - (l - wp f φ φ) * (⟪(destroy 0 φ) Ψ, (destroy 0 φ) Ψ⟫ - ⟪(destroy 1 φ) ((destroy 0 φ) Ψ), (destroy 1 φ) ((destroy 0 φ) Ψ)⟫) ≤ 2 * (⟪(destroy 1 fun x => f x * φ x) ((destroy 0 φ) Ψ), (destroy 1 φ) ((destroy 0 φ) Ψ)⟫ - wp f φ φ * ⟪(destroy 1 φ) ((destroy 0 φ) Ψ), (destroy 1 φ) ((destroy 0 φ) Ψ)⟫)
  have c := k 0 (create 1 φ Ψ)
  --> c : ⟪(create 0 φ) ((create 1 φ) Ψ), (create 0 φ) ((create 1 φ) Ψ)⟫ = ⟪(create 1 φ) Ψ, (create 1 φ) Ψ⟫ - ⟪(destroy 0 φ) ((create 1 φ) Ψ), (destroy 0 φ) ((create 1 φ) Ψ)⟫
  rw [← inner_neg_neg (destroy 0 _ _), ← cd10 hp hp, k 1, k 1, n, real_inner_self_eq_norm_sq] at c
  --> c : ‖(create 0 φ) ((create 1 φ) Ψ)‖ ^ 2 = 1 - ⟪(destroy 1 φ) Ψ, (destroy 1 φ) Ψ⟫ - (⟪(destroy 0 φ) Ψ, (destroy 0 φ) Ψ⟫ - ⟪(destroy 1 φ) ((destroy 0 φ) Ψ), (destroy 1 φ) ((destroy 0 φ) Ψ)⟫)
  simp only [LB, L1, La, gam, sum_range_succ, sum_range_zero]
  --> ⊢ … + l * (0 + ⟪(destroy 0 φ) Ψ, (destroy 0 φ) Ψ⟫ + ⟪(destroy 1 φ) Ψ, (destroy 1 φ) Ψ⟫) ≤ 2 * (⟪(destroy 1 φ) ((destroy 0 fun x => f x * φ x) Ψ), (destroy 1 φ) ((destroy 0 φ) Ψ)⟫ + ⟪(destroy 1 fun x => f x * φ x) ((destroy 0 φ) Ψ), (destroy 1 φ) ((destroy 0 φ) Ψ)⟫) - 3 * wp f φ φ * ⟪(destroy 1 φ) ((destroy 0 φ) Ψ), (destroy 1 φ) ((destroy 0 φ) Ψ)⟫ - 2 * ‖(create 0 φ) ((create 1 φ) Ψ)‖ * (q - wp f φ φ)
  generalize ‖create 0 φ (create 1 φ Ψ)‖ = z at *
  --> z : ℝ
  --> c : z ^ 2 = 1 - ⟪(destroy 1 φ) Ψ, (destroy 1 φ) Ψ⟫ - (⟪(destroy 0 φ) Ψ, (destroy 0 φ) Ψ⟫ - ⟪(destroy 1 φ) ((destroy 0 φ) Ψ), (destroy 1 φ) ((destroy 0 φ) Ψ)⟫)
  --> ⊢ … ≤ … - 2 * z * (q - wp f φ φ)
  generalize wp f φ φ = w at *
  --> w : ℝ;  h1 : 0 < l - w;  h2 : 0 < 2 * l - w
  --> v : ip (cen φ f) (cen φ f) = wp (fun x => φ x * φ x) f f - w ^ 2
  --> a : -((wp (fun x => φ x * φ x) f f - w ^ 2) / (l - w)) - (l - w) * … ≤ 2 * (… - w * …)
  --> b : -((wp (fun x => φ x * φ x) f f - w ^ 2) / (l - w)) - (l - w) * … ≤ 2 * (… - w * …)
  --> ⊢ w - 2 * l - 2 * ((wp (fun x => φ x * φ x) f f - w ^ 2) / (l - w)) - (q - w) ^ 2 / (2 * l - w) + … ≤ … - 3 * w * … - 2 * z * (q - w)
  have d : 2*z*(q-w)-(2*l-w)*z^2 ≤ (q-w)^2/(2*l-w) := by rw [le_div_iff₀ h2]; /-> ⊢ (2 * z * (q - w) - (2 * l - w) * z ^ 2) * (2 * l - w) ≤ (q - w) ^ 2 -/ linarith [sq_nonneg (q-w-(2*l-w)*z)]
  rw [c] at d; /-> d : 2 * z * (q - w) - (2 * l - w) * (1 - ⟪(destroy 1 φ) Ψ, (destroy 1 φ) Ψ⟫ - (⟪(destroy 0 φ) Ψ, (destroy 0 φ) Ψ⟫ - ⟪(destroy 1 φ) ((destroy 0 φ) Ψ), (destroy 1 φ) ((destroy 0 φ) Ψ)⟫)) ≤ (q - w) ^ 2 / (2 * l - w) -/ linarith
def ups : Finset (Fin 32 × Fin 32) := {p | spin 16 p.1 = 0 ∧ spin 16 p.2 = 1 ∧ p.2 ≠ p.1}
lemma sups (F : Fin 32 → Fin 32 → ℝ) : ∑ i with spin 16 i = 0, ∑ j with spin 16 j = 1 ∧ j ≠ i, F i j = ∑ p ∈ ups, F p.1 p.2 :=
  (sum_finset_product' ups _ _ (by simp [ups])).symm
def PI' (H : Fin 32 × Fin 32 → Config 32 → ℝ) (W : Space → Space → ℝ) : ℝ := ∑ p ∈ ups, ∫ x, W (x p.1) (x p.2)*H p x
def Has (F : Space → ℝ) (v : ℝ) : Prop := Integrable F ∧ ∫ z, F z = v
lemma Has.add {F E a b} (h : Has F a) (k : Has E b) : Has (fun z => F z+E z) (a+b) := ⟨h.1.add k.1, by rw [integral_add h.1 k.1, h.2, k.2]⟩
lemma Has.mul {F a} (h : Has F a) (c : ℝ) : Has (fun z => c*F z) (c*a) := ⟨h.1.const_mul c, by rw [integral_const_mul, h.2]⟩
lemma Has.sum {ι} (s : Finset ι) {F : ι → Fn} {a : ι → ℝ} (h : ∀ i, Has (F i) (a i)) : Has (fun z => ∑ i ∈ s, F i z) (∑ i ∈ s, a i) := …  -- left out, as it's much like another proof
lemma fub {X} [MeasureSpace X] [SFinite (volume : Measure X)] {H : X → ℝ} (hH : Integrable H) {k : Space → X → ℝ} (m : Measurable fun p : Space × X => k p.1 p.2) {D : Fn} (hD : Integrable D) (b : ∀ z x, |k z x| ≤ D z) :
    Has (fun z => ∫ x, k z x*H x) (∫ x, (∫ z, k z x)*H x) := by
  have : Integrable (fun p : Space × X => k p.1 p.2*H p.2) (volume.prod volume) :=
    (hD.mul_prod hH.norm).mono' (m.aestronglyMeasurable.mul hH.1.comp_snd) (.of_forall fun p => by rw [norm_mul]; gcongr; /-> p : Space × X  ⊢ ‖k p.1 p.2‖ ≤ D p.1 -/ exact b _ _)
  exact ⟨this.integral_prod_left, by rw [integral_integral_swap this]; /-> ⊢ ∫ (y : X) (x : Space), k x y * H y = ∫ (x : X), (∫ (z : Space), k z x) * H x -/ simp only [integral_mul_const]⟩
lemma La_rep (S : St ψ) (hp : Trial φ) : ∃ H : Fin 32 × Fin 32 → Config 32 → ℝ, (∀ p, Integrable (H p)) ∧ ∀ f, Trial f →
    L1 (embed 16 ψ) φ f = PI' H (fun x _ => f x)+PI' H (fun _ y => f y) := by
  refine ⟨fun p x => φ (x p.1)*φ (x p.2)*ψ x*∫ y : Config 2, φ (y 0)*φ (y 1)*ψ (Function.update (Function.update x p.1 (y 0)) p.2 (y 1)), fun p => ?_, fun f hf => ?_⟩
  --> p : Fin 32 × Fin 32
  --> ⊢ Integrable ((fun p x => φ (x p.1) * φ (x p.2) * ψ x * ∫ (y : Config 2), φ (y 0) * φ (y 1) * ψ (Function.update (Function.update x p.1 (y 0)) p.2 (y 1))) p) volume
  · obtain ⟨C,hC⟩ := S.t.rapid.decay 0
    --> C : ℝ;  hC : ∀ (x : Config 32), (1 + ‖x‖) ^ 0 * |ψ x| ≤ C
    have m := hp.measurable; have c := S.t.smooth.continuous
    --> m : Measurable φ;  c : Continuous ψ
    refine (S.t.rapid.slow_mul ((sl_i hp _).mul (sl_i hp _))).integrable.mul_bdd (c := ∫ y : Config 2, ‖φ (y 0)*φ (y 1)‖*C) ?_ (.of_forall fun x => ?_)
    --> ⊢ AEStronglyMeasurable (fun x => …) volume
    · refine (StronglyMeasurable.integral_prod_right (Measurable.stronglyMeasurable ?_)).aestronglyMeasurable
      --> ⊢ Measurable (Function.uncurry fun x y => …)
      exact Measurable.mul (by fun_prop) (Continuous.measurable (by fun_prop))
    --> x : Config 32  ⊢ ‖…‖ ≤ ∫ (y : Config 2), ‖φ (y 0) * φ (y 1)‖ * C
    · refine norm_integral_le_of_norm_le ((hp.rapid.pair hp.rapid).integrable.norm.mul_const C) (.of_forall fun y => ?_)
      --> y : Config 2
      --> ⊢ ‖φ (y 0) * φ (y 1) * ψ (Function.update (Function.update x p.1 (y 0)) p.2 (y 1))‖ ≤ ‖φ (y 0) * φ (y 1)‖ * C
      rw [norm_mul]; gcongr; /-> ⊢ ‖ψ (Function.update (Function.update x p.1 (y 0)) p.2 (y 1))‖ ≤ C -/ simpa using hC _
  --> f : Space → ℝ;  hf : Trial f
  --> ⊢ L1 (embed 16 ψ) φ f = (PI' (fun p x => φ (x p.1) * φ (x p.2) * ψ x * ∫ (y : Config 2), φ (y 0) * φ (y 1) * ψ (Function.update (Function.update x p.1 (y 0)) p.2 (y 1))) fun x x_1 => f x) + PI' (fun p x => φ (x p.1) * φ (x p.2) * ψ x * ∫ (y : Config 2), φ (y 0) * φ (y 1) * ψ (Function.update (Function.update x p.1 (y 0)) p.2 (y 1))) fun x y => f y
  · have r : Rapid fun x => f x*φ x := by fun_prop
    simp only [L1, La, inner_destroy₂ _ _ S.p S.t.rapid r hp.rapid hp.rapid hp.rapid, inner_destroy₂ _ _ S.p S.t.rapid hp.rapid r hp.rapid hp.rapid, spinRdm₂, sups, PI', rdm₂]
    congr 1 <;> sc <;> congr 1 <;> ext x <;> simp only [Matrix.cons_val_zero, Matrix.cons_val_one] <;> ring
lemma gem_z (S : St ψ) (hp : Trial φ) (hf : Trial f) (u : ip φ φ = 1) (f0 : ∀ x, 0 ≤ f x) :
    LB (embed 16 ψ) φ (wp f φ φ*L1 (embed 16 ψ) φ f) (wp f φ φ^2) (wp (fun x => φ x*φ x) f f) ≤ PI' (fun _ x => ψ x^2) fun x y => f x*f y := by
  have r : Rapid fun x => f x*φ x := by fun_prop
  let F : ℕ → Fn := fun i => if i=0 then φ else fun x => f x*φ x
  have rF (i) : Rapid (F i) := by simp only [F]; split_ifs; /-> h✝ : i = 0  ⊢ Rapid φ -/ exacts [hp.rapid, r]
  have ff := hf.rapid.pair hf.rapid
  --> ff : Rapid fun x => f (x 0) * f (x 1)
  have pp := hp.rapid.pair hp.rapid
  --> pp : Rapid fun x => φ (x 0) * φ (x 1)
  have a := lift_pairs (I := range 2) (f := F) (g := F) (M := fun i j => if j=0 then (if i=0 then -wp f φ φ^2 else 2) else 0) 0 1 S.p S.t ff.weight (fun i _ => ⟨rF i, rF i⟩) (fun v hv _ => by
    --> v : (Fin 2 → Space) → ℝ;  hv : Test v;  x✝ : 0 = 1 → Pauli 2 v
    --> ⊢ ∑ a ∈ range 2, ∑ b ∈ range 2, (if b = 0 then if a = 0 then -wp f φ φ ^ 2 else 2 else 0) * ((∫ (y : Fin 2 → Space), F a (y 0) * F a (y 1) * v y) * ∫ (y : Fin 2 → Space), F b (y 0) * F b (y 1) * v y) ≤ ∫ (y : Config 2), f (y 0) * f (y 1) * v y ^ 2
    simp [sum_range_succ, F]
    --> ⊢ 2 * ((∫ (y : Fin 2 → Space), f (y 0) * φ (y 0) * (f (y 1) * φ (y 1)) * v y) * ∫ (y : Fin 2 → Space), φ (y 0) * φ (y 1) * v y) ≤ wp f φ φ ^ 2 * ((∫ (y : Fin 2 → Space), φ (y 0) * φ (y 1) * v y) * ∫ (y : Fin 2 → Space), φ (y 0) * φ (y 1) * v y) + …
    generalize (∫ y : Config 2, φ (y 0)*φ (y 1)*v y) = t
    --> t : ℝ  ⊢ 2 * (… * t) ≤ wp f φ φ ^ 2 * (t * t) + …
    have e : ∫ y : Config 2, f (y 0)*f (y 1)*(φ (y 0)*φ (y 1))^2 = wp f φ φ^2 := by
      have := integral_fintype_prod_volume_eq_pow (ι := Fin 2) fun x => f x*(φ x*φ x)
      --> this : ∫ (x : Fin 2 → Space), ∏ i, f (x i) * (φ (x i) * φ (x i)) = (∫ (x : Space), f x * (φ x * φ x)) ^ Fintype.card (Fin 2)
      simp only [Fin.prod_univ_two, Fintype.card_fin] at this
      --> this : ∫ (x : Fin 2 → Space), f (x 0) * (φ (x 0) * φ (x 0)) * (f (x 1) * (φ (x 1) * φ (x 1))) = (∫ (x : Space), f x * (φ x * φ x)) ^ 2
      rw [wp, ← this]; congr 1; ext; /-> x✝ : Config 2  ⊢ f (x✝ 0) * f (x✝ 1) * (φ (x✝ 0) * φ (x✝ 1)) ^ 2 = f (x✝ 0) * (φ (x✝ 0) * φ (x✝ 0)) * (f (x✝ 1) * (φ (x✝ 1) * φ (x✝ 1))) -/ ring
    have i1 := ((ff.mul_slow (pp.slow.pow 2)).integrable).const_mul (t*t)
    --> i1 : Integrable (fun x => t * t * (f (x 0) * f (x 1) * (φ (x 0) * φ (x 1)) ^ 2)) volume
    have i2 := (((r.pair r).mul_slow hv.slow).integrable).const_mul (2*t)
    --> i2 : Integrable (fun x => 2 * t * (f (x 0) * φ (x 0) * (f (x 1) * φ (x 1)) * v x)) volume
    have := integral_mono (i2.sub i1) (ff.mul_slow (hv.slow.pow 2)).integrable fun y => by
      --> y : Config 2
      --> ⊢ ((fun x => 2 * t * (f (x 0) * φ (x 0) * (f (x 1) * φ (x 1)) * v x)) - fun x => t * t * (f (x 0) * f (x 1) * (φ (x 0) * φ (x 1)) ^ 2)) y ≤ f (y 0) * f (y 1) * v y ^ 2
      simp only [Pi.sub_apply]; /-> ⊢ 2 * t * (f (y 0) * φ (y 0) * (f (y 1) * φ (y 1)) * v y) - t * t * (f (y 0) * f (y 1) * (φ (y 0) * φ (y 1)) ^ 2) ≤ f (y 0) * f (y 1) * v y ^ 2 -/ linarith [mul_nonneg (mul_nonneg (f0 (y 0)) (f0 (y 1))) (sq_nonneg (v y-t*(φ (y 0)*φ (y 1))))]
    --> this : ∫ (x : Config 2), ((fun x => 2 * t * (f (x 0) * φ (x 0) * (f (x 1) * φ (x 1)) * v x)) - fun x => t * t * (f (x 0) * f (x 1) * (φ (x 0) * φ (x 1)) ^ 2)) x ≤ ∫ (x : Config 2), f (x 0) * f (x 1) * v x ^ 2
    rw [integral_sub' i2 i1, integral_const_mul, integral_const_mul, e] at this; /-> this : (2 * t * ∫ (a : Config 2), f (a 0) * φ (a 0) * (f (a 1) * φ (a 1)) * v a) - t * t * wp f φ φ ^ 2 ≤ … -/ linarith)
  --> a : ∑ a ∈ range 2, ∑ b ∈ range 2, (if b = 0 then if a = 0 then -wp f φ φ ^ 2 else 2 else 0) * spinRdm₂ 16 ψ 0 1 (F a) (F a) (F b) (F b) ≤ ∑ i with spin 16 i = 0, ∑ j with spin 16 j = 1 ∧ j ≠ i, ∫ (x : Config 32), f (![x i, x j] 0) * f (![x i, x j] 1) * ψ x ^ 2
  simp only [sups, ← inner_destroy₂ _ _ S.p S.t.rapid (rF _) (rF _) (rF _) (rF _)] at a
  --> a : ∑ x ∈ range 2, ∑ x_1 ∈ range 2, (if x_1 = 0 then if x = 0 then -wp f φ φ ^ 2 else 2 else 0) * ⟪(destroy 1 (F x)) ((destroy 0 (F x)) (embed 16 ψ)), (destroy 1 (F x_1)) ((destroy 0 (F x_1)) (embed 16 ψ))⟫ ≤ ∑ p ∈ ups, ∫ (x : Config 32), f (![x p.1, x p.2] 0) * f (![x p.1, x p.2] 1) * ψ x ^ 2
  refine le_trans ?_ a
  --> ⊢ … ≤ ∑ x ∈ range 2, ∑ x_1 ∈ range 2, (if x_1 = 0 then if x = 0 then -wp f φ φ ^ 2 else 2 else 0) * ⟪(destroy 1 (F x)) ((destroy 0 (F x)) (embed 16 ψ)), (destroy 1 (F x_1)) ((destroy 0 (F x_1)) (embed 16 ψ))⟫
  obtain ⟨o,v⟩ := cen_s hp hf u
  --> o : ip φ (cen φ f) = 0;  v : ip (cen φ f) (cen φ f) = wp (fun x => φ x * φ x) f f - wp f φ φ ^ 2
  have b := La_ww _ S.one (cen_t hp hf) hp o
  --> b : -(‖(create 0 φ) ((create 1 φ) (embed 16 ψ))‖ * ip (cen φ f) (cen φ f)) ≤ La (embed 16 ψ) φ (cen φ f) (cen φ f)
  simp only [v, La, d_cen _ hp hf, map_sub, map_smul, inner_sub_left, real_inner_smul_left] at b
  simp only [sum_range_succ, sum_range_zero, F, LB, L1, La, if_true, one_ne_zero, if_false]; linarith
lemma gem_int (S : St ψ) (hp : Trial φ) (u : ip φ φ = 1) {k : Space → Fn} {D J : Fn} {W : Space → Fn} (hk : ∀ z, Trial (k z)) (m : Measurable fun p : Space × Space => k p.1 p.2)
    (k0 : ∀ z x, 0 ≤ k z x) (kD : ∀ z x, k z x ≤ D z) (hD : Integrable D) (D1 : ∀ z, D z ≤ 1) (hW : ∀ x y, ∫ z, k z x*k z y = W x y) (hJ : Trial J) (eJ : ∀ x, wp (W x) φ φ = J x) :
    LB (embed 16 ψ) φ (L1 (embed 16 ψ) φ J) (wp J φ φ) (wp (fun x => W x x) φ φ) ≤ PI' (fun _ x => ψ x^2) W := by
  have ii : Integrable fun x => φ x*φ x := by fun_prop
  have k1 (z x) := (kD z x).trans (D1 z)
  --> k1 : ∀ (z x : Space), k z x ≤ 1
  have bd {t : ℝ} (z x) (a : 0 ≤ t) (b : t ≤ 1) : |t*k z x| ≤ D z := by
    rw [abs_of_nonneg (mul_nonneg a (k0 z x))]; /-> ⊢ t * k z x ≤ D z -/ exact (mul_le_of_le_one_left (k0 z x) b).trans (kD z x)
  have bk (z x y) := bd z y (k0 z x) (k1 z x)
  --> bk : ∀ (z x y : Space), |k z x * k z y| ≤ D z
  have bp (z x) : |wp (k z) φ φ*k z x| ≤ D z := bd z x (integral_nonneg fun x => mul_nonneg (k0 z x) (mul_self_nonneg _))
    (u ▸ integral_mono (ii.bdd_mul (c := 1) (hk z).aestronglyMeasurable (.of_forall fun x => by simpa [abs_of_nonneg (k0 z x)] using k1 z x)) ii fun x => mul_le_of_le_one_left (mul_self_nonneg _) (k1 z x))
  have mf := hp.measurable
  --> mf : Measurable φ
  have mp : Measurable fun z => wp (k z) φ φ := (StronglyMeasurable.integral_prod_right (f := fun z x => k z x*(φ x*φ x)) (m.mul (by fun_prop)).stronglyMeasurable).measurable
  have mi (i : Fin 32) : Measurable fun p : Space × Config 32 => k p.1 (p.2 i) := m.comp (f := fun p : Space × Config 32 => (p.1,p.2 i)) (by fun_prop)
  have j (x) : ∫ z, wp (k z) φ φ*k z x = J x := by
    have := (fub ii (k := fun z y => k z x*k z y) ((m.comp (measurable_fst.prodMk measurable_const)).mul m) hD fun z y => bk z x y).2
    --> this : ∫ (z : Space), (fun z => ∫ (x_1 : Space), k z x * k z x_1 * (φ x_1 * φ x_1)) z = ∫ (x_1 : Space), (∫ (z : Space), k z x * k z x_1) * (φ x_1 * φ x_1)
    simp only [hW] at this; rw [← eJ, wp, ← this]; simp only [mul_assoc, integral_const_mul, wp]; congr 1; ext; /-> this : ∫ (z : Space) (x_1 : Space), k z x * k z x_1 * (φ x_1 * φ x_1) = ∫ (x_1 : Space), W x x_1 * (φ x_1 * φ x_1)  ⊢ (∫ (x : Space), k x✝ x * (φ x * φ x)) * k x✝ x = k x✝ x * ∫ (a : Space), k x✝ a * (φ a * φ a) -/ ring
  obtain ⟨H,iH,eH⟩ := La_rep S hp
  --> H : Fin 32 × Fin 32 → Config 32 → ℝ;  iH : ∀ (p : Fin 32 × Fin 32), Integrable (H p) volume
  --> eH : ∀ (f : Space → ℝ), Trial f → L1 (embed 16 ψ) φ f = (PI' H fun x x_1 => f x) + PI' H fun x y => f y
  have a := Has.sum ups fun p => fub (S.t.rapid.pow 2).integrable (k := fun z x => k z (x p.1)*k z (x p.2)) ((mi _).mul (mi _)) hD fun _ _ => bk ..
  --> a : Has (fun z => ∑ i ∈ ups, ∫ (x : Config 32), k z (x i.1) * k z (x i.2) * ψ x ^ 2) (∑ i ∈ ups, ∫ (x : Config 32), (∫ (z : Space), k z (x i.1) * k z (x i.2)) * ψ x ^ 2)
  have b (p i) := fub (iH p) (k := fun z x => wp (k z) φ φ*k z (x i)) ((mp.comp measurable_fst).mul (mi i)) hD fun _ _ => bp ..
  --> b : ∀ (p : Fin 32 × Fin 32) (i : Fin 32), Has (fun z => ∫ (x : Config 32), wp (k z) φ φ * k z (x i) * H p x) (∫ (x : Config 32), (∫ (z : Space), wp (k z) φ φ * k z (x i)) * H p x)
  have c := fub ii (k := fun z x => wp (k z) φ φ*k z x) ((mp.comp measurable_fst).mul m) hD bp
  --> c : Has (fun z => ∫ (x : Space), wp (k z) φ φ * k z x * (φ x * φ x)) (∫ (x : Space), (∫ (z : Space), wp (k z) φ φ * k z x) * (φ x * φ x))
  have d := fub ii (k := fun z x => k z x*k z x) (m.mul m) hD fun _ _ => bk ..
  --> d : Has (fun z => ∫ (x : Space), k z x * k z x * (φ x * φ x)) (∫ (x : Space), (∫ (z : Space), k z x * k z x) * (φ x * φ x))
  simp only [hW, j] at a b c d
  --> a : Has … (∑ x ∈ ups, ∫ (x_1 : Config 32), W (x_1 x.1) (x_1 x.2) * ψ x_1 ^ 2)
  --> b : ∀ (p : Fin 32 × Fin 32) (i : Fin 32), Has … (∫ (x : Config 32), J (x i) * H p x)
  --> c : Has (fun z => ∫ (x : Space), wp (k z) φ φ * k z x * (φ x * φ x)) (∫ (x : Space), J x * (φ x * φ x))
  --> d : Has (fun z => ∫ (x : Space), k z x * k z x * (φ x * φ x)) (∫ (x : Space), W x x * (φ x * φ x))
  simp only [mul_assoc, integral_const_mul] at b c
  --> b : ∀ (p : Fin 32 × Fin 32) (i : Fin 32), Has (fun z => wp (k z) φ φ * ∫ (a : Config 32), k z (a i) * H p a) …
  --> c : Has (fun z => wp (k z) φ φ * ∫ (a : Space), k z a * (φ a * φ a)) (∫ (x : Space), J x * (φ x * φ x))
  have e := (((Has.sum ups fun p => b p p.1).add (Has.sum ups fun p => b p p.2)).mul 2).add
    ((c.mul (2*‖create 0 φ (create 1 φ (embed 16 ψ))‖-3*La (embed 16 ψ) φ φ φ)).add (d.mul (-2*‖create 0 φ (create 1 φ (embed 16 ψ))‖)))
  have := integral_mono e.1 a.1 fun z => le_trans (le_of_eq (by
    --> z : Space  ⊢ (long)
    simp only [LB, eH _ (hk z), PI', ← mul_sum, wp, mul_comm (φ _*φ _)]; ring)) (gem_z S hp (hk z) u (k0 z))
  rw [e.2, a.2] at this
  --> this : 2 * ((∑ i ∈ ups, ∫ (x : Config 32), J (x i.1) * H i x) + ∑ i ∈ ups, ∫ (x : Config 32), J (x i.2) * H i x) + (((2 * ‖(create 0 φ) ((create 1 φ) (embed 16 ψ))‖ - 3 * La (embed 16 ψ) φ φ φ) * ∫ (x : Space), J x * (φ x * φ x)) + -2 * ‖(create 0 φ) ((create 1 φ) (embed 16 ψ))‖ * ∫ (x : Space), W x x * (φ x * φ x)) ≤ ∑ x ∈ ups, ∫ (x_1 : Config 32), W (x_1 x.1) (x_1 x.2) * ψ x_1 ^ 2
  refine le_trans (le_of_eq ?_) this
  --> ⊢ … = 2 * ((∑ i ∈ ups, ∫ (x : Config 32), J (x i.1) * H i x) + ∑ i ∈ ups, ∫ (x : Config 32), J (x i.2) * H i x) + (((2 * ‖(create 0 φ) ((create 1 φ) (embed 16 ψ))‖ - 3 * La (embed 16 ψ) φ φ φ) * ∫ (x : Space), J x * (φ x * φ x)) + -2 * ‖(create 0 φ) ((create 1 φ) (embed 16 ψ))‖ * ∫ (x : Space), W x x * (φ x * φ x))
  simp only [LB, eH _ hJ, PI', wp]; ring
def KK (a b : ℝ) (A x y : Space) : ℝ := exp (-a*‖x-y‖^2)*G b A ((1/2:ℝ) • (x+y))
lemma KK_self (a b A x) : KK a b A x x = G b A x := by
  rw [KK, show (1/2:ℝ) • (x+x) = x by module]; /-> ⊢ rexp (-a * ‖x - x‖ ^ 2) * G b A x = G b A x -/ simp
lemma KK_symm (a b A x y) : KK a b A x y = KK a b A y x := by rw [KK, KK, norm_sub_rev, add_comm]
lemma KK_pos (a b A x y) : 0 < KK a b A x y := mul_pos (exp_pos _) (G_pos ..)
lemma KK_slow {a b : ℝ} (ha : 0 ≤ a) (hb : 0 ≤ b) (A) (i j : Fin 32) : Slow fun x : Config 32 => KK a b A (x i) (x j) :=
  .of_bounded (Continuous.measurable (by unfold KK G; fun_prop)) 1 fun x => by
    --> ⊢ |KK a b A (x i) (x j)| ≤ 1
    rw [abs_of_pos (KK_pos ..)]; /-> ⊢ KK a b A (x i) (x j) ≤ 1 -/ exact mul_le_one₀ (G_le ha _ _) (G_pos ..).le (G_le hb _ _)
lemma gem_K (S : St ψ) (hp : Trial φ) (u : ip φ φ = 1) {a b : ℝ} (hb : 0 < b) (ha : 0 < 4*a-b) (A) {J : Fn} (hJ : Trial J) (eJ : ∀ x, wp (KK a b A x) φ φ = J x) :
    LB (embed 16 ψ) φ (L1 (embed 16 ψ) φ J) (wp J φ φ) (wp (G b A) φ φ) ≤ PI' (fun _ x => ψ x^2) (KK a b A) := by
  have a0 : 0 < a := by linarith
  obtain ⟨o,o0,eo⟩ : ∃ o : ℝ, 0 < o ∧ (2*a+2*a)*(o+o)/(2*a+2*a+(o+o)) = b := ⟨2*a*b/(4*a-b), by positivity, by
    --> ⊢ (2 * a + 2 * a) * (2 * a * b / (4 * a - b) + 2 * a * b / (4 * a - b)) / (2 * a + 2 * a + (2 * a * b / (4 * a - b) + 2 * a * b / (4 * a - b))) = b
    rw [div_eq_iff (by positivity)]; /-> ⊢ (2 * a + 2 * a) * (2 * a * b / (4 * a - b) + 2 * a * b / (4 * a - b)) = b * (2 * a + 2 * a + (2 * a * b / (4 * a - b) + 2 * a * b / (4 * a - b))) -/ linear_combination 2*div_mul_cancel₀ (2*a*b) ha.ne'⟩
  obtain ⟨C,eC⟩ : ∃ C, P32 (PI/(2*a+2*a+(o+o))) = C := ⟨_,rfl⟩
  have C0 : 0 < C := by rw [← eC]; unfold P32 PI; /-> ⊢ 0 < π / (2 * a + 2 * a + (o + o)) * √(π / (2 * a + 2 * a + (o + o))) -/ positivity
  have := gem_int S hp u (k := fun z x => G o A z*G (2*a) z x) (D := G o A) (J := lc 1 (fun _ => C) fun _ => J) (W := fun x y => C*KK a b A x y)
    (fun z => (G_trial (by positivity) z).const_mul _) (Continuous.measurable (by unfold G; fun_prop)) (fun _ _ => (mul_pos (G_pos ..) (G_pos ..)).le)
    (fun _ _ => mul_le_of_le_one_right (G_pos ..).le (G_le (by positivity) _ _)) (G_trial o0 A).integrable (G_le o0.le A) (fun x y => by
      --> x y : Space  ⊢ ∫ (z : Space), G o A z * G (2 * a) z x * (G o A z * G (2 * a) z y) = C * KK a b A x y
      have e (z) : G o A z*G (2*a) z x*(G o A z*G (2*a) z y) = exp (-a*‖x-y‖^2)*(G (2*a+2*a) ((1/2:ℝ) • (x+y)) z*G (o+o) A z) := by
        simp only [G, ← exp_add, nsq]; congr 1; simp; ring
      simp only [e, integral_const_mul]; rw [GG (by positivity) (by positivity), Ov, eo, eC, KK, G]; /-> ⊢ rexp (-a * ‖x - y‖ ^ 2) * (C * rexp (-b * ‖(1 / 2) • (x + y) - A‖ ^ 2)) = C * (rexp (-a * ‖x - y‖ ^ 2) * rexp (-b * ‖(1 / 2) • (x + y) - A‖ ^ 2)) -/ ring)
    (lc_trial fun _ => hJ) (fun x => by simp [lc, ← eJ, wp, mul_assoc, integral_const_mul])
  --> this : LB (embed 16 ψ) φ (L1 (embed 16 ψ) φ (lc 1 (fun x => C) fun x => J)) (wp (lc 1 (fun x => C) fun x => J) φ φ) (wp (fun x => C * KK a b A x x) φ φ) ≤ PI' (fun x x_1 => ψ x_1 ^ 2) fun x y => C * KK a b A x y
  rw [L1_lc _ _ _ hp fun _ => hJ] at this
  --> this : LB (embed 16 ψ) φ (∑ i ∈ range 1, C * L1 (embed 16 ψ) φ J) … … ≤ …
  simp only [LB, PI', wp, lc, KK_self, sum_range_one, mul_assoc C, integral_const_mul, ← mul_sum] at this ⊢
  --> this : 2 * (C * L1 (embed 16 ψ) φ J) - 3 * (C * ∫ (a : Space), J a * (φ a * φ a)) * La (embed 16 ψ) φ φ φ - 2 * ‖(create 0 φ) ((create 1 φ) (embed 16 ψ))‖ * ((C * ∫ (a : Space), G b A a * (φ a * φ a)) - C * ∫ (a : Space), J a * (φ a * φ a)) ≤ C * ∑ i ∈ ups, ∫ (a_1 : Config 32), KK a b A (a_1 i.1) (a_1 i.2) * ψ a_1 ^ 2
  --> ⊢ 2 * L1 (embed 16 ψ) φ J - (3 * ∫ (x : Space), J x * (φ x * φ x)) * La (embed 16 ψ) φ φ φ - 2 * ‖(create 0 φ) ((create 1 φ) (embed 16 ψ))‖ * ((∫ (x : Space), G b A x * (φ x * φ x)) - ∫ (x : Space), J x * (φ x * φ x)) ≤ ∑ x ∈ ups, ∫ (x_1 : Config 32), KK a b A (x_1 x.1) (x_1 x.2) * ψ x_1 ^ 2
  exact le_of_mul_le_mul_left (by linarith) C0
lemma KK_G {a b p : ℝ} (hb : 0 < b) (ha : 0 < 4*a-b) (hp : 0 < p) (A x) : ∫ y, KK a b A x y*G p A y = P32 (PI/(p+a+b/4))*G ((p*(a+b/4)+a*b)/(p+a+b/4)) A x := by
  have a0 : 0 < a := by linarith
  have e (y) : KK a b A x y*G p A y = G (b/2) A x*(G (p+b/2) A y*G (a-b/4) x y) := by
    simp only [KK, G, ← exp_add, nsq]; congr 1; simp; ring
  simp only [e, integral_const_mul]; rw [GG (by positivity) (by linarith), Ov, show p+b/2+(a-b/4) = p+a+b/4 by ring, mul_left_comm]
  --> ⊢ P32 (PI / (p + a + b / 4)) * (G (b / 2) A x * rexp (-((p + b / 2) * (a - b / 4) / (p + a + b / 4)) * ‖A - x‖ ^ 2)) = …
  congr 1; simp only [G, ← exp_add, norm_sub_rev A]; congr 1; field_simp; /-> ⊢ ‖x - A‖ ^ 2 * (-(b * (4 * (p + a) + b)) + -((2 * p + b) * (a * 4 - b))) = -(2 * ‖x - A‖ ^ 2 * (p * (a * 4 + b) + b * a * 4)) -/ ring
end Mol
end
end

-- Module Feat
def Feat.Facts : Prop :=
  (∀ «j» : ℕ, «j» < (Numerics.«NJ») → (∀ «a» : ℕ, «a» < (Numerics.«NF») → (((Numerics.«Zm» «j» «a») = (0 : ℕ)) ∨ (((0 : ℝ) < (Numerics.«Fe» «j» «a»)) ∧ ((0 : ℝ) < (Numerics.«Fs» «j» «a»)))))) ∧
  (∀ «j» : ℕ, «j» < (Numerics.«NJ») → (Numerics.psd (Numerics.«Zr» «j») fun «r» «s» : ℕ => ((Nat.cast (if («r» = «s») then (1 : ℕ) else (0 : ℕ)) : ℝ) - (∑ «a» ∈ Finset.range (Numerics.«NF»), ((Numerics.«Za» «j» «r» «a») * (Numerics.«Zn» «j» «s» «a»)))))) ∧
  True
section
open QM Finset Real Numerics
open scoped RealInnerProductSpace
noncomputable section
namespace Mol
def kk (j : ℕ) : Space → Fn := KK (Ka j) (Ex (Ki j)) (pt (Px (Ki j)))
def ff (a : ℕ) : Fn := g (Fi a)
@[fun_prop] lemma ff_t (a) : Trial (ff a) := gt _
lemma feat1 (h : Feat.Facts) {j} (hj : j < NJ) (x : Config 32) (y : ℕ → ℝ) (y0 : ∀ a, Zm j a = 0 → y a = 0) :
    2*∑ a ∈ range NF, y a*sm (ff a) x-quad NF (Fn2 j) y ≤ ∑ i, ∑ l, kk j (x i) (x l) := by
  have t0 : 0 < Ft j := by unfold Ft; /-> ⊢ 0 < 1 / rexp (Kd j) -/ positivity
  have K := posKernel_cloud_overlap (X := Fin 32 ⊕ Fin NF) (Sum.elim x fun a => pt (Fy j a)) (s := Sum.elim (fun _ => Ft j/2) fun a => Fs j a) (by
    --> ⊢ ∀ (x : Fin 32 ⊕ Fin NF), 0 < Sum.elim (fun x => Ft j / 2) (fun a => Fs j ↑a) x
    rintro (i|a); /-> i : Fin 32  ⊢ 0 < Sum.elim (fun x => Ft j / 2) (fun a => Fs j ↑a) (Sum.inl i) -/ exact half_pos t0
    --> a : Fin NF  ⊢ 0 < Sum.elim (fun x => Ft j / 2) (fun a => Fs j ↑a) (Sum.inr a)
    rcases h.1 j hj a a.2 with e|e; simp [Fs, e]; /-> e : 0 < Fe j ↑a ∧ 0 < Fs j ↑a -/ exact e.2)
  --> K : PosKernel fun x_1 y => rexp (-‖Sum.elim x (fun a => pt (Fy j ↑a)) x_1 - Sum.elim x (fun a => pt (Fy j ↑a)) y‖ ^ 2 / (Sum.elim (fun x => Ft j / 2) (fun a => Fs j ↑a) x_1 + Sum.elim (fun x => Ft j / 2) (fun a => Fs j ↑a) y)) / √(Sum.elim (fun x => Ft j / 2) (fun a => Fs j ↑a) x_1 + Sum.elim (fun x => Ft j / 2) (fun a => Fs j ↑a) y) ^ 3
  obtain ⟨T,eT⟩ : ∃ T, √(Ft j)^3 = T := ⟨_,rfl⟩
  have T0 : 0 < T := by rw [← eT]; /-> ⊢ 0 < √(Ft j) ^ 3 -/ positivity
  let w := G (Ex (Ki j)/2) (pt (Px (Ki j)))
  have := mul_nonneg T0.le (K.sum_nonneg univ (Sum.elim (fun i => w (x i)) fun a : Fin NF => -(y a*Fk j a/T)) id)
  simp only [Fintype.sum_sum_type, sum_add_distrib, id, Sum.elim_inl, Sum.elim_inr, add_halves, eT, mul_add, mul_sum] at this
  have A (p q) : T*(w p*(exp (-‖p-q‖^2/Ft j)/T)*w q) = kk j p q := by
    trans w p*exp (-‖p-q‖^2/Ft j)*w q; /-> ⊢ T * (w p * (rexp (-‖p - q‖ ^ 2 / Ft j) / T) * w q) = w p * rexp (-‖p - q‖ ^ 2 / Ft j) * w q -/ field_simp
    --> ⊢ w p * rexp (-‖p - q‖ ^ 2 / Ft j) * w q = kk j p q
    simp only [w, kk, KK, G, ← exp_add, Ft, Ka]; congr 1; simp only [nsq]; simp; ring
  have B (p) (a : Fin NF) : T*(w p*(exp (-‖p-pt (Fy j a)‖^2/(Ft j/2+Fs j a))/√(Ft j/2+Fs j a)^3)* -(y a*Fk j a/T)) = -(y a*ff a p) := by
    by_cases e : Zm j a = 0; /-> e : Zm j ↑a = 0 -/ simp [y0 _ e]
    --> e : ¬Zm j ↑a = 0
    have e0 := ((h.1 j hj a a.2).resolve_left e).1
    --> e0 : 0 < Fe j ↑a
    have : ff a p = w p*exp (-‖p-pt (Fy j a)‖^2/(1/Fe j a))*exp (Ex (Fi a)*(Ex (Ki j)/2)/Fe j a*Dd (Fi a) (Ki j)) := by
      simp only [w, ff, g, G, ← exp_add]; congr 1; simp only [nsq]; simp [Fy, Dd, N3]; field_simp; unfold Fe; ring
    simp only [this, Fs, Fk, e, if_false, add_sub_cancel]; /-> ⊢ T * (w p * (rexp (-‖p - pt (Fy j ↑a)‖ ^ 2 / (1 / Fe j ↑a)) / √(1 / Fe j ↑a) ^ 3) * -(y ↑a * (rexp (Ex (Fi ↑a) * (Ex (Ki j) / 2) / Fe j ↑a * Dd (Fi ↑a) (Ki j)) * √(1 / Fe j ↑a) ^ 3) / T)) = -(y ↑a * (w p * rexp (-‖p - pt (Fy j ↑a)‖ ^ 2 / (1 / Fe j ↑a)) * rexp (Ex (Fi ↑a) * (Ex (Ki j) / 2) / Fe j ↑a * Dd (Fi ↑a) (Ki j)))) -/ field_simp
  have C (p) (a : Fin NF) : T*(-(y a*Fk j a/T)*(exp (-‖pt (Fy j a)-p‖^2/(Fs j a+Ft j/2))/√(Fs j a+Ft j/2)^3)*w p) = -(y a*ff a p) := by
    rw [← B, norm_sub_rev, add_comm]; /-> ⊢ T * (-(y ↑a * Fk j ↑a / T) * (rexp (-‖p - pt (Fy j ↑a)‖ ^ 2 / (Ft j / 2 + Fs j ↑a)) / √(Ft j / 2 + Fs j ↑a) ^ 3) * w p) = T * (w p * (rexp (-‖p - pt (Fy j ↑a)‖ ^ 2 / (Ft j / 2 + Fs j ↑a)) / √(Ft j / 2 + Fs j ↑a) ^ 3) * -(y ↑a * Fk j ↑a / T)) -/ ring
  have D (a b) : T*(-(y a*Fk j a/T)*(exp (-‖pt (Fy j a)-pt (Fy j b)‖^2/(Fs j a+Fs j b))/√(Fs j a+Fs j b)^3)* -(y b*Fk j b/T)) = y a*Fn2 j a b*y b := by
    rw [Fn2, skip (by rintro (e|e) <;> simp [Fk, e]), eT, n3]; /-> ⊢ T * (-(y a * Fk j a / T) * (rexp (-N3 (Fy j a 0 - Fy j b 0) (Fy j a 1 - Fy j b 1) (Fy j a 2 - Fy j b 2) / (Fs j a + Fs j b)) / √(Fs j a + Fs j b) ^ 3) * -(y b * Fk j b / T)) = y a * (Fk j a * Fk j b / T * (rexp (-N3 (Fy j a 0 - Fy j b 0) (Fy j a 1 - Fy j b 1) (Fy j a 2 - Fy j b 2) / (Fs j a + Fs j b)) / √(Fs j a + Fs j b) ^ 3)) * y b -/ field_simp
  simp only [A, B, C, D, sum_neg_distrib] at this
  --> this : 0 ≤ ∑ x_1, ∑ x_2, kk j (x x_1) (x x_2) + -∑ x_1, ∑ x_2, y ↑x_1 * ff (↑x_1) (x x_2) + (-∑ x_1, ∑ x_2, y ↑x_2 * ff (↑x_2) (x x_1) + ∑ x, ∑ x_1, y ↑x * Fn2 j ↑x ↑x_1 * y ↑x_1)
  rw [sum_comm (f := fun i (a : Fin NF) => y a*ff a (x i))] at this
  --> this : 0 ≤ … + (-∑ y_1, ∑ x_1, y ↑y_1 * ff (↑y_1) (x x_1) + …)
  simp only [← mul_sum] at this
  --> this : 0 ≤ ∑ x_1, ∑ x_2, kk j (x x_1) (x x_2) + -∑ x_1, y ↑x_1 * ∑ i, ff (↑x_1) (x i) + (-∑ x_1, y ↑x_1 * ∑ i, ff (↑x_1) (x i) + …)
  simp only [quad, sum_range, sm]; /-> ⊢ 2 * ∑ i, y ↑i * ∑ i_1, ff (↑i) (x i_1) - ∑ i, ∑ i_1, y ↑i * Fn2 j ↑i ↑i_1 * y ↑i_1 ≤ ∑ i, ∑ l, kk j (x i) (x l) -/ linarith
lemma feat (h : Feat.Facts) (x : Config 32) : quad NF Cv (fun a => sm (ff a) x) ≤ ∑ j ∈ range NJ, Kc j*∑ i, ∑ l, kk j (x i) (x l) := by
  have e (a b) : Cv a b = ∑ j ∈ range NJ, Kc j*∑ r ∈ range (Zr j), Za j r a*Za j r b := by
    unfold Cv; sc; /-> x✝ : x✝¹ ∈ range NJ  ⊢ (if Zm x✝¹ a = 0 ∨ Zm x✝¹ b = 0 then 0 else Kc x✝¹ * ∑ r ∈ range (Zr x✝¹), Za x✝¹ r a * Za x✝¹ r b) = Kc x✝¹ * ∑ r ∈ range (Zr x✝¹), Za x✝¹ r a * Za x✝¹ r b -/ exact skip (by rintro (e|e) <;> simp [Za, e])
  rw [funext₂ e, quad_sum]; refine sum_le_sum fun j hj => ?_
  --> j : ℕ;  hj : j ∈ range NJ
  --> ⊢ (quad NF (fun a b => Kc j * ∑ r ∈ range (Zr j), Za j r a * Za j r b) fun a => sm (ff a) x) ≤ Kc j * ∑ i, ∑ l, kk j (x i) (x l)
  rw [quad_mul, quad_sum]; simp only [quad_outer]; refine mul_le_mul_of_nonneg_left ?_ (kc_nn j)
  --> ⊢ ∑ x_1 ∈ range (Zr j), (∑ i ∈ range NF, Za j x_1 i * sm (ff i) x) * ∑ i ∈ range NF, Za j x_1 i * sm (ff i) x ≤ ∑ i, ∑ l, kk j (x i) (x l)
  rw [mem_range] at hj
  --> hj : j < NJ
  let z r := ∑ a ∈ range NF, Za j r a*sm (ff a) x
  have a := feat1 h hj x (fun a => ∑ r ∈ range (Zr j), z r*Za j r a) fun a e => by simp [Za, e]
  --> a : (2 * ∑ a ∈ range NF, (∑ r ∈ range (Zr j), z r * Za j r a) * sm (ff a) x - quad NF (Fn2 j) fun a => ∑ r ∈ range (Zr j), z r * Za j r a) ≤ ∑ i, ∑ l, kk j (x i) (x l)
  have b := quad_le (h.2.1 j hj) z
  --> b : quad (Zr j) (fun i j_1 => ∑ a ∈ range NF, Za j i a * Zn j j_1 a) z ≤ quad (Zr j) (fun i j => ↑(if i = j then 1 else 0)) z
  push_cast at b
  --> b : … ≤ quad (Zr j) (fun i j => if i = j then 1 else 0) z
  rw [quad_diagonal] at b
  --> b : quad (Zr j) (fun i j_1 => ∑ a ∈ range NF, Za j i a * Zn j j_1 a) z ≤ ∑ i ∈ range (Zr j), 1 * z i ^ 2
  have c : quad NF (Fn2 j) (fun a => ∑ r ∈ range (Zr j), z r*Za j r a) = quad (Zr j) (fun r s => ∑ a ∈ range NF, Za j r a*Zn j s a) z := by
    rw [quad_conj, quad]; sc; sc s hs; congr 2; sc
    --> x✝² : x✝³ ∈ range (Zr j);  s : ℕ;  hs : s ∈ range (Zr j);  x✝ : x✝¹ ∈ range NF
    --> ⊢ ∑ j_1 ∈ range NF, Za j x✝³ x✝¹ * Fn2 j x✝¹ j_1 * Za j s j_1 = Za j x✝³ x✝¹ * Zn j s x✝¹
    rw [Zn, skip (by rintro (e|e); simp [Fn2, e]; simp at hs; omega)]; /-> ⊢ … = Za j x✝³ x✝¹ * ∑ b ∈ range NF, Fn2 j x✝¹ b * Za j s b -/ simp only [mul_sum, mul_assoc]
  rw [sum_sw, c] at a; simp only [z, sq, one_mul] at a b; linarith
end Mol
end
end

-- Module Tail
def Tail.Facts : Prop :=
  (((0 : ℝ) < Numerics.«Lw») ∧ (((Numerics.«Far» (0 : ℕ) Numerics.«Lw») ≤ Numerics.«De0») ∧ (∀ «k» : ℕ, «k» < (3 : ℕ) → (((Numerics.«Eg» «k» (0 : ℕ)) = (-Numerics.«Lw»)) ∧ ((Numerics.«Eg» «k» (Numerics.«NE»)) = Numerics.«Lw»))))) ∧
  (∀ «b» : ℕ, «b» < (Numerics.«NB») → (∀ … (the rest restates the numerics in Lean)
section
open QM Finset Real Numerics
open scoped RealInnerProductSpace
noncomputable section
namespace Mol
variable {f : Fn}
def UU : Fn := lc NU Uc fun j => g (Ui j)
@[fun_prop] lemma UU_t : Trial UU := lc_trial fun _ => gt _
def bx (b : ℕ) : Set Space := cuboid (fun k => Lo b k) fun k => Up b k
def ind (b : ℕ) : Fn := (bx b).indicator fun _ => 1
@[fun_prop] lemma ind_s (b) : Slow (ind b) := (Slow.const 1).indicator measurableSet_cuboid
lemma ind_i (b) (f : Fn) : ∫ x, ind b x*f x = ∫ x in bx b, f x := by
  rw [← integral_indicator (s := bx b) measurableSet_cuboid]; congr 1; ext x; /-> x : Space  ⊢ ind b x * f x = (bx b).indicator f x -/ by_cases h : x ∈ bx b <;> simp [ind, h]
lemma ind_nn (b x) : 0 ≤ ind b x := Set.indicator_nonneg (by simp) _
lemma ind_cases (h : Tail.Facts) (x) : (∀ y : ℕ → ℝ, lc NB y ind x = 0) ∨ ∃ b < NB, x ∈ bx b ∧ ∀ y : ℕ → ℝ, lc NB y ind x = y b := by
  have d {b c} (hb : b < NB) (hc : c < b) (p : x ∈ bx b) (q : x ∈ bx c) : False := by
    obtain ⟨k,hk,e⟩ := prod_eq_zero_iff.1 (h.2.2.1 b hb c hc)
    --> k : ℕ;  hk : k ∈ range 3;  e : (if Up b k ≤ Lo c k ∨ Up c k ≤ Lo b k then 0 else 1) = 0
    have p := p ⟨k, mem_range.1 hk⟩; have q := q ⟨k, mem_range.1 hk⟩
    --> p : x.ofLp ⟨k, ⋯⟩ ∈ Set.Ico ((fun k => Lo b ↑k) ⟨k, ⋯⟩) ((fun k => Up b ↑k) ⟨k, ⋯⟩)
    --> q : x.ofLp ⟨k, ⋯⟩ ∈ Set.Ico ((fun k => Lo c ↑k) ⟨k, ⋯⟩) ((fun k => Up c ↑k) ⟨k, ⋯⟩)
    split_ifs at e with e'; /-> e' : Up b k ≤ Lo c k ∨ Up c k ≤ Lo b k;  e : 0 = 0 -/ rcases e' with e|e <;> linarith [p.1,p.2,q.1,q.2]
  by_cases e : ∃ b < NB, x ∈ bx b
  --> e : ∃ b < NB, x ∈ bx b
  · obtain ⟨b,hb,p⟩ := e
    --> b : ℕ;  hb : b < NB;  p : x ∈ bx b
    refine .inr ⟨b,hb,p,fun y => ?_⟩
    --> y : ℕ → ℝ
    rw [lc, sum_eq_single_of_mem b (mem_range.2 hb)]; /-> ⊢ y b * ind b x = y b -/ simp [ind, p]
    --> ⊢ ∀ b_1 ∈ range NB, b_1 ≠ b → y b_1 * ind b_1 x = 0
    intro c hc n
    --> c : ℕ;  hc : c ∈ range NB;  n : c ≠ b  ⊢ y c * ind c x = 0
    have : x ∉ bx c := fun q => n.lt_or_gt.elim (d hb · p q) (d (mem_range.1 hc) · q p)
    simp [ind, this]
  --> e : ¬∃ b < NB, x ∈ bx b
  · push Not at e; /-> e : ∀ b < NB, x ∉ bx b -/ exact .inl fun y => sum_eq_zero fun b hb => by simp [ind, e b (mem_range.1 hb)]
lemma U_le (h : Tail.Facts) (x) : UU x ≤ De0+lc NB Bu ind x := by
  obtain ⟨⟨-,a,e⟩,-,-,o,B,-⟩ := h
  --> a : Far 0 Lw ≤ De0;  e : ∀ k < 3, Eg k 0 = -Lw ∧ Eg k NE = Lw
  --> o : ∀ i < NE, ∀ j < NE, ∀ l < NE, Own i j l < NB ∧ In1 (Own i j l) 0 i = 0 ∧ In1 (Own i j l) 1 j = 0 ∧ In1 (Own i j l) 2 l = 0
  --> B : ∀ b < NB, Bad 40 0 (De0 + Bu b) ((Lo b 0 + Up b 0) / 2) ((Lo b 1 + Up b 1) / 2) ((Lo b 2 + Up b 2) / 2) ((Up b 0 - Lo b 0) / 2) ((Up b 1 - Lo b 1) / 2) ((Up b 2 - Lo b 2) / 2) = 0
  have nn (b) (_ : b ∈ range NB) : 0 ≤ Bu b*ind b x := mul_nonneg (exp_pos _).le (ind_nn b x)
  by_cases q : ∃ k, Lw ≤ |x k|
  --> q : ∃ k, Lw ≤ |x.ofLp k|
  · exact q.elim fun k q => le_add_of_le_of_nonneg ((far 0 k q).trans a) (sum_nonneg nn)
  --> q : ¬∃ k, Lw ≤ |x.ofLp k|
  push Not at q
  --> q : ∀ (k : Fin 3), |x.ofLp k| < Lw
  have c (k : Fin 3) : ∃ i < NE, Eg k i ≤ x k ∧ x k < Eg k (i+1) := by
    by_contra! c
    --> c : ∀ i < NE, Eg (↑k) i ≤ x.ofLp k → Eg (↑k) (i + 1) ≤ x.ofLp k  ⊢ False
    have : ∀ i ≤ NE, Eg k i ≤ x k := fun i => by
      --> i : ℕ  ⊢ i ≤ NE → Eg (↑k) i ≤ x.ofLp k
      induction i with
      --> ⊢ 0 ≤ NE → Eg (↑k) 0 ≤ x.ofLp k
      | zero => intro; rw [(e k k.2).1]; /-> a✝ : 0 ≤ NE  ⊢ -Lw ≤ x.ofLp k -/ exact (abs_lt.1 (q k)).1.le
      --> ih : i ≤ NE → Eg (↑k) i ≤ x.ofLp k  ⊢ i + 1 ≤ NE → Eg (↑k) (i + 1) ≤ x.ofLp k
      | succ i ih => exact fun h => c i h (ih (by omega))
    linarith [this NE le_rfl, (e k k.2).2, (abs_lt.1 (q k)).2]
  choose i hi c using c
  --> i : Fin 3 → ℕ;  hi : ∀ (k : Fin 3), i k < NE
  --> c : ∀ (k : Fin 3), Eg (↑k) (i k) ≤ x.ofLp k ∧ x.ofLp k < Eg (↑k) (i k + 1)
  obtain ⟨hb,p0,p1,p2⟩ := o _ (hi 0) _ (hi 1) _ (hi 2)
  --> hb : Own (i 0) (i 1) (i 2) < NB;  p0 : In1 (Own (i 0) (i 1) (i 2)) 0 (i 0) = 0
  --> p1 : In1 (Own (i 0) (i 1) (i 2)) 1 (i 1) = 0;  p2 : In1 (Own (i 0) (i 1) (i 2)) 2 (i 2) = 0
  generalize Own (i 0) (i 1) (i 2) = b at *
  --> b : ℕ;  hb : b < NB;  p0 : In1 b 0 (i 0) = 0;  p1 : In1 b 1 (i 1) = 0;  p2 : In1 b 2 (i 2) = 0
  have m : x ∈ bx b := fun k => by
    --> k : Fin 3  ⊢ x.ofLp k ∈ Set.Ico ((fun k => Lo b ↑k) k) ((fun k => Up b ↑k) k)
    have : In1 b k (i k) = 0 := by fin_cases k <;> assumption
    unfold In1 at this; split_ifs at this with t
    --> t : Lo b ↑k ≤ Eg (↑k) (i k) ∧ Eg (↑k) (i k + 1) ≤ Up b ↑k;  this : 0 = 0
    exact ⟨t.1.trans (c k).1, (c k).2.trans_le t.2⟩
  have ab (k : Fin 3) : |x k-(Lo b k+Up b k)/2| ≤ (Up b k-Lo b k)/2 := abs_le.2 ⟨by linarith [(m k).1], by linarith [(m k).2]⟩
  refine (bad _ (B b hb) (ab 0) (ab 1) (ab 2)).trans (add_le_add le_rfl (le_trans ?_ (single_le_sum nn (mem_range.2 hb))))
  --> ⊢ Bu b ≤ Bu b * ind b x
  simp [ind, m]
lemma T_eq (hf : Trial f) : TT f f = (∫ x, gradSq f x)/2 := by rw [TT, form₁_self (by fun_prop) hf]; simp
lemma gs_nn (f : Fn) (x) : 0 ≤ gradSq f x := by unfold gradSq; positivity
lemma int_ind (y) (hf : Rapid f) : ∫ x, lc NB y ind x*f x = ∑ b ∈ range NB, y b*∫ x in bx b, f x := by
  simp only [lc, sum_mul, ← ind_i, ← integral_const_mul, mul_assoc]
  --> ⊢ ∫ (x : Space), ∑ x_1 ∈ range NB, y x_1 * (ind x_1 x * f x) = ∑ x ∈ range NB, ∫ (a : Space), y x * (ind x a * f a)
  exact integral_finsetSum _ fun b _ => (hf.slow_mul (ind_s b)).integrable.const_mul _
@[fun_prop] lemma li_s (y) : Slow (lc NB y ind) := by unfold lc; /-> ⊢ Slow fun x => ∑ i ∈ range NB, y i * ind i x -/ fun_prop
open Filter in
lemma limits (hf : Trial f) : ∃ F : ℕ → Fn, (∀ n, Test (F n)) ∧ Tendsto (fun n => TT (F n) (F n)) atTop (nhds (TT f f)) ∧ Tendsto (fun n => ip (F n) (F n)) atTop (nhds (ip f f)) ∧
    (∀ V, Weight V → Tendsto (fun n => wp V (F n) (F n)) atTop (nhds (wp V f f))) ∧ ∀ V, Weight V → Tendsto (fun n => ip V (F n)) atTop (nhds (ip V f)) := by
  obtain ⟨F,h⟩ := hf.exists_approximates
  --> F : ℕ → Space → ℝ;  h : Approximates F f
  exact ⟨F, h.test, h.tendsto_form₁ h (by fun_prop), (h.value.mul h.value).integral, fun V v => (h.value.mul h.value).integral_mul v, fun V v => h.value.integral_mul v⟩
lemma poinc (h : Tail.Facts) (hf : Trial f) : wp UU f f ≤ De0*ip f f+Eps*TT f f+∑ b ∈ range NB, Bu b/Vol b*ip (ind b) f^2 := by
  obtain ⟨F,t,a,b,c,d⟩ := limits hf
  --> F : ℕ → Space → ℝ;  t : ∀ (n : ℕ), Test (F n)
  --> a : Filter.Tendsto (fun n => TT (F n) (F n)) Filter.atTop (nhds (TT f f))
  --> b : Filter.Tendsto (fun n => ip (F n) (F n)) Filter.atTop (nhds (ip f f))
  --> c : ∀ (V : Space → ℝ), Weight V → Filter.Tendsto (fun n => wp V (F n) (F n)) Filter.atTop (nhds (wp V f f))
  --> d : ∀ (V : Space → ℝ), Weight V → Filter.Tendsto (fun n => ip V (F n)) Filter.atTop (nhds (ip V f))
  refine le_of_tendsto_of_tendsto' (c _ UU_t.weight) (((b.const_mul _).add (a.const_mul _)).add (tendsto_finsetSum _ fun b _ => ((d _ (ind_s b).weight).pow 2).const_mul _)) fun n => ?_
  --> n : ℕ
  --> ⊢ wp UU (F n) (F n) ≤ De0 * ip (F n) (F n) + Eps * TT (F n) (F n) + ∑ c ∈ range NB, Bu c / Vol c * ip (ind c) (F n) ^ 2
  have t := t n; generalize F n = u at t ⊢
  --> u : Space → ℝ;  t : Test u
  --> ⊢ wp UU u u ≤ De0 * ip u u + Eps * TT u u + ∑ c ∈ range NB, Bu c / Vol c * ip (ind c) u ^ 2
  have e0 : 0 < Eps := exp_pos _
  have A : wp UU u u ≤ De0*ip u u+∑ b ∈ range NB, Bu b*∫ x in bx b, u x^2 := by
    rw [← int_ind _ (by fun_prop), ip, ← integral_const_mul, ← integral_add (by fun_prop) (by fun_prop)]
    --> ⊢ wp UU u u ≤ ∫ (a : Space), De0 * (u a * u a) + lc NB Bu ind a * u a ^ 2
    exact integral_mono (by fun_prop) (by fun_prop) fun x => by linarith [mul_le_mul_of_nonneg_right (U_le h x) (sq_nonneg (u x))]
  have B : ∑ b ∈ range NB, Eps/2*∫ x in bx b, gradSq u x ≤ Eps*TT u u := by
    rw [← int_ind _ (by fun_prop), T_eq t.trial, ← integral_div, ← integral_const_mul]
    --> ⊢ ∫ (x : Space), lc NB (fun b => Eps / 2) ind x * gradSq u x ≤ ∫ (a : Space), Eps * (gradSq u a / 2)
    refine integral_mono (by fun_prop) (by fun_prop) fun x => ?_
    --> x : Space  ⊢ lc NB (fun b => Eps / 2) ind x * gradSq u x ≤ Eps * (gradSq u x / 2)
    rcases ind_cases h x with e|⟨b,-,-,e⟩ <;> simp only [e] <;> linarith [mul_nonneg e0.le (gs_nn u x)]
  have C : ∑ b ∈ range NB, Bu b*∫ x in bx b, u x^2 ≤ ∑ b ∈ range NB, ((Eps/2*∫ x in bx b, gradSq u x)+Bu b/Vol b*ip (ind b) u^2) := by
    refine sum_le_sum fun b hb => ?_
    --> b : ℕ;  hb : b ∈ range NB  ⊢ … ≤ … + Bu b / Vol b * ip (ind b) u ^ 2
    have H (k : Fin 3) := (h.2.1 b (mem_range.1 hb) k k.2).2
    --> H : ∀ (k : Fin 3), Lo b ↑k < Up b ↑k ∧ Up b ↑k ≤ Lw ∧ 2 * Bu b / Eps ≤ (π / (Up b ↑k - Lo b ↑k)) ^ 2
    have := (expands_cosine_box (fun k => (H k).1) t).le (E := 2*Bu b/Eps) {0} fun m hm => by
      --> m : Fin 3 → ℕ;  hm : m ∉ {0}  ⊢ 2 * Bu b / Eps ≤ ∑ k, (↑(m k) * π / (Up b ↑k - Lo b ↑k)) ^ 2
      obtain ⟨k,hk⟩ := Function.ne_iff.1 (notMem_singleton.1 hm)
      --> k : Fin 3;  hk : m k ≠ 0 k
      refine le_trans ((H k).2.2.trans ?_) (single_le_sum (fun _ _ => sq_nonneg _) (mem_univ k))
      --> ⊢ (π / (Up b ↑k - Lo b ↑k)) ^ 2 ≤ (↑(m k) * π / (Up b ↑k - Lo b ↑k)) ^ 2
      rw [mul_div_assoc, mul_pow]; /-> ⊢ (π / (Up b ↑k - Lo b ↑k)) ^ 2 ≤ ↑(m k) ^ 2 * (π / (Up b ↑k - Lo b ↑k)) ^ 2 -/ exact le_mul_of_one_le_left (sq_nonneg _) (one_le_pow₀ (Nat.one_le_cast.2 (Nat.pos_of_ne_zero hk)))
    --> this : (2 * Bu b / Eps * ∫ (x : Space) in cuboid (fun k => Lo b ↑k) fun k => Up b ↑k, u x ^ 2) - ∑ m ∈ {0}, (2 * Bu b / Eps - ∑ k, (↑(m k) * π / (Up b ↑k - Lo b ↑k)) ^ 2) * (∫ (x : Space) in cuboid (fun k => Lo b ↑k) fun k => Up b ↑k, (∏ k, cosineMode (Lo b ↑k) (Up b ↑k) (m k) (x.ofLp k)) * u x) ^ 2 ≤ ∫ (x : Space) in cuboid (fun k => Lo b ↑k) fun k => Up b ↑k, gradSq u x
    have v : (∏ k : Fin 3, √(Up b k-Lo b k))^2 = Vol b := by
      rw [← prod_pow, Vol, prod_range]; /-> ⊢ ∏ x, √(Up b ↑x - Lo b ↑x) ^ 2 = ∏ i, (Up b ↑i - Lo b ↑i) -/ exact prod_congr rfl fun k _ => sq_sqrt (sub_pos.2 (H k).1).le
    simp [cosineMode, integral_const_mul, mul_pow, v] at this
    --> this : 2 * Bu b / Eps * … ≤ (∫ (x : Space) in …, gradSq u x) + 2 * Bu b / Eps * ((Vol b)⁻¹ * (∫ (a : Space) in …, u a) ^ 2)
    rw [ip, ind_i, bx]
    --> ⊢ Bu b * ∫ (x : Space) in cuboid (fun k => Lo b ↑k) fun k => Up b ↑k, u x ^ 2 ≤ (Eps / 2 * ∫ (x : Space) in cuboid (fun k => Lo b ↑k) fun k => Up b ↑k, gradSq u x) + Bu b / Vol b * (∫ (x : Space) in cuboid (fun k => Lo b ↑k) fun k => Up b ↑k, u x) ^ 2
    refine le_trans (le_of_eq ?_) ((mul_le_mul_of_nonneg_left this (half_pos e0).le).trans_eq ?_) <;> field_simp
  rw [sum_add_distrib] at C; /-> C : … ≤ (∑ x ∈ range NB, Eps / 2 * ∫ (x : Space) in bx x, gradSq u x) + ∑ x ∈ range NB, Bu x / Vol x * ip (ind x) u ^ 2 -/ linarith
def big : Set Space := cuboid (fun _ => -Lw) fun _ => Lw
def md (m : Fin 3 → ℕ) (x : Space) : ℝ := ∏ k, cosineMode (-Lw) Lw (m k) (x k)
lemma pars (h : -Lw < Lw) {l : Fn} (hl : MemLp l 2 (volume.restrict big)) : HasSum (fun m => (∫ x in big, md m x*l x)^2) (∫ x in big, l x^2) := by
  have hT : MeasurePreserving (MeasurableEquiv.toLp 2 (Fin 3 → ℝ)) (Measure.pi fun _ => volume.restrict (Set.Ico (-Lw) Lw)) (volume.restrict big) := by
    rw [← Measure.restrict_pi_pi, MeasurableEquiv.coe_toLp]
    --> ⊢ MeasurePreserving (WithLp.toLp 2) ((Measure.pi fun x => volume).restrict (Set.univ.pi fun i => Set.Ico (-Lw) Lw)) (volume.restrict big)
    simpa [Set.pi, volume_pi, big, cuboid] using (PiLp.volume_preserving_toLp (Fin 3)).restrict_preimage_emb (MeasurableEquiv.toLp 2 _).measurableEmbedding big
  --> hT : MeasurePreserving (⇑(MeasurableEquiv.toLp 2 (Fin 3 → ℝ))) (Measure.pi fun x => volume.restrict (Set.Ico (-Lw) Lw)) (volume.restrict big)
  simp only [← hT.integral_comp']
  --> ⊢ HasSum (fun m => (∫ (x : Fin 3 → ℝ), md m ((MeasurableEquiv.toLp 2 (Fin 3 → ℝ)) x) * l ((MeasurableEquiv.toLp 2 (Fin 3 → ℝ)) x) ∂Measure.pi fun x => volume.restrict (Set.Ico (-Lw) Lw)) ^ 2) (∫ (x : Fin 3 → ℝ), l ((MeasurableEquiv.toLp 2 (Fin 3 → ℝ)) x) ^ 2 ∂Measure.pi fun x => volume.restrict (Set.Ico (-Lw) Lw))
  exact (Modes.parseval_pi fun _ => parseval_cosineMode h).hasSum _ (hl.comp_measurePreserving hT)
lemma cub_int {a b} {f : Fn} (h : Continuous f) : IntegrableOn f (cuboid a b) :=
  (h.continuousOn.integrableOn_compact ((isCompact_Icc (a := a) (b := b)).image (PiLp.continuous_toLp 2 _))).mono_set fun x hx => ⟨x.ofLp, ⟨fun k => (hx k).1, fun k => (hx k).2.le⟩, rfl⟩
lemma ico {a b : ℝ} (h : a < b) {F f : ℝ → ℝ} (d : ∀ x, HasDerivAt F (f x) x) (c : Continuous f) : ∫ x in Set.Ico a b, f x = F b-F a := by
  rw [integral_Ico_eq_integral_Ioc, ← intervalIntegral.integral_of_le h.le]; /-> ⊢ ∫ (x : ℝ) in a..b, f x = F b - F a -/ exact intervalIntegral.integral_eq_sub_of_hasDerivAt (fun x _ => d x) (c.intervalIntegrable ..)
def cb (b : ℕ) (m : Fin 3 → ℕ) : ℝ := ∏ k : Fin 3, (Sn k (Ih b k) (m k)-Sn k (Il b k) (m k))
lemma cb_eq (h : Tail.Facts) {b} (hb : b < NB) (m) : ∫ x in bx b, md m x = cb b m := by
  unfold md; rw [bx, integral_cuboid_prod]; refine prod_congr rfl fun k _ => ?_
  --> k : Fin 3;  x✝ : k ∈ univ
  --> ⊢ ∫ (t : ℝ) in Set.Ico (Lo b ↑k) (Up b ↑k), cosineMode (-Lw) Lw (m k) t = Sn (↑k) (Ih b ↑k) (m k) - Sn (↑k) (Il b ↑k) (m k)
  have l := (h.2.1 b hb k k.2).2.1; have L := h.1.1
  --> l : Lo b ↑k < Up b ↑k;  L : 0 < Lw
  by_cases e : m k = 0 <;> simp only [Sn, cosineMode, e, if_true, if_false, sub_neg_eq_add]
  --> e : m k = 0
  --> ⊢ ∫ (t : ℝ) in Set.Ico (Lo b ↑k) (Up b ↑k), 1 / √(Lw + Lw) * cos (↑0 * (π / (Lw + Lw) * (t + Lw))) = Eg (↑k) (Ih b ↑k) / √(Lw + Lw) - Eg (↑k) (Il b ↑k) / √(Lw + Lw)
  · exact ico l (F := fun x => x/√(Lw+Lw)) (fun x => by simpa using (hasDerivAt_id x).div_const √(Lw+Lw)) (by fun_prop)
  --> e : ¬m k = 0
  --> ⊢ ∫ (t : ℝ) in Set.Ico (Lo b ↑k) (Up b ↑k), √2 / √(Lw + Lw) * cos (↑(m k) * (π / (Lw + Lw) * (t + Lw))) = √2 / √(Lw + Lw) * sin (↑(m k) * (π / (Lw + Lw) * (Eg (↑k) (Ih b ↑k) + Lw))) / (↑(m k) * (π / (Lw + Lw))) - √2 / √(Lw + Lw) * sin (↑(m k) * (π / (Lw + Lw) * (Eg (↑k) (Il b ↑k) + Lw))) / (↑(m k) * (π / (Lw + Lw)))
  · refine ico l (fun x => ((((((hasDerivAt_id' x).add_const Lw).const_mul (π/(Lw+Lw))).const_mul (m k:ℝ)).sin.const_mul (√2/√(Lw+Lw))).div_const (m k*(π/(Lw+Lw)))).congr_deriv ?_) (by fun_prop)
    --> x : ℝ
    --> ⊢ √2 / √(Lw + Lw) * (cos (↑(m k) * (π / (Lw + Lw) * (x + Lw))) * (↑(m k) * (π / (Lw + Lw) * 1))) / (↑(m k) * (π / (Lw + Lw))) = √2 / √(Lw + Lw) * cos (↑(m k) * (π / (Lw + Lw) * (x + Lw)))
    field_simp
lemma bg_eq (h : Tail.Facts) {b} (hb : b < NB) (j) : ∫ x, ind b x*g j x = Bg b j := by
  simp only [ind_i, g, G, Bg, prod_range]
  --> ⊢ ∫ (x : Space) in bx b, rexp (-Ex j * ‖x - pt (Px j)‖ ^ 2) = ∏ i, (Er j (↑i) (Ih b ↑i) - Er j (↑i) (Il b ↑i))
  have e (x : Space) : exp (-Ex j*‖x-pt (Px j)‖^2) = ∏ k : Fin 3, exp (-Ex j*(x k-Px j k)^2) := by
    simp [nsq, Fin.prod_univ_three, ← exp_add]; /-> ⊢ -(Ex j * ((x.ofLp 0 - Px j 0) ^ 2 + (x.ofLp 1 - Px j 1) ^ 2 + (x.ofLp 2 - Px j 2) ^ 2)) = -(Ex j * (x.ofLp 0 - Px j 0) ^ 2) + -(Ex j * (x.ofLp 1 - Px j 1) ^ 2) + -(Ex j * (x.ofLp 2 - Px j 2) ^ 2) -/ ring
  simp only [e]; rw [bx, integral_cuboid_prod fun k t => exp (-Ex j*(t-Px j k)^2)]; refine prod_congr rfl fun k _ => ?_
  --> k : Fin 3;  x✝ : k ∈ univ
  --> ⊢ ∫ (t : ℝ) in Set.Ico (Lo b ↑k) (Up b ↑k), rexp (-Ex j * (t - Px j ↑k) ^ 2) = Er j (↑k) (Ih b ↑k) - Er j (↑k) (Il b ↑k)
  have d (x) : HasDerivAt erf (2/√π*exp (-x^2)) x := (Continuous.integral_hasStrictDerivAt (f := fun t : ℝ => exp (-t^2)) (by fun_prop) 0 x).hasDerivAt.const_mul _
  have := ex_pos j
  --> this : 0 < Ex j
  refine ico (h.2.1 b hb k k.2).2.1 (fun x => (((d _).comp x (((hasDerivAt_id' x).sub_const (Px j k)).const_mul √(Ex j))).const_mul (√π/2/√(Ex j))).congr_deriv ?_) (by fun_prop)
  --> x : ℝ
  --> ⊢ √π / 2 / √(Ex j) * (2 / √π * rexp (-(√(Ex j) * (x - Px j ↑k)) ^ 2) * (√(Ex j) * 1)) = rexp (-Ex j * (x - Px j ↑k) ^ 2)
  rw [mul_pow, sq_sqrt this.le, neg_mul]; /-> ⊢ √π / 2 / √(Ex j) * (2 / √π * rexp (-(Ex j * (x - Px j ↑k) ^ 2)) * (√(Ex j) * 1)) = rexp (-(Ex j * (x - Px j ↑k) ^ 2)) -/ field_simp
def lam (m : Fin 3 → ℕ) : ℝ := ∑ k, (m k*π/(Lw+Lw))^2
def gm (m : Fin 3 → ℕ) : ℝ := ∑ t ∈ range NT, exp (Gc t)*exp (-exp (Gt t)*(lam m/2+Kap))
def cube : Finset (Fin 3 → ℕ) := Fintype.piFinset fun _ => range NM
lemma gb_eq (b c) : Gb b c = ∑ m ∈ cube, gm m*(cb b m*cb c m) := by
  have e (t k i j) : Hs t k i j = ∑ m ∈ range NM, Hm t m*Sn k i m*Sn k j m :=
    mm (f := fun i j => ∑ m ∈ range NM, Hm t m*Sn k i m*Sn k j m) (fun _ _ => by sc; ring) i j
  simp only [Gb, gm, sum_mul]; rw [sum_comm]; sc t ht
  --> t : ℕ;  ht : t ∈ range NT
  --> ⊢ Gk t * ∏ k ∈ range 3, (Hs t k (Ih b k) (Ih c k) - Hs t k (Ih b k) (Il c k) - Hs t k (Il b k) (Ih c k) + Hs t k (Il b k) (Il c k)) = ∑ x ∈ cube, rexp (Gc t) * rexp (-rexp (Gt t) * (lam x / 2 + Kap)) * (cb b x * cb c x)
  simp only [e, ← sum_sub_distrib, ← sum_add_distrib, prod_range]; rw [prod_univ_sum, mul_sum]; sc m hm
  --> m : Fin 3 → ℕ;  hm : m ∈ cube
  --> ⊢ Gk t * ∏ i, (Hm t (m i) * Sn (↑i) (Ih b ↑i) (m i) * Sn (↑i) (Ih c ↑i) (m i) - Hm t (m i) * Sn (↑i) (Ih b ↑i) (m i) * Sn (↑i) (Il c ↑i) (m i) - Hm t (m i) * Sn (↑i) (Il b ↑i) (m i) * Sn (↑i) (Ih c ↑i) (m i) + Hm t (m i) * Sn (↑i) (Il b ↑i) (m i) * Sn (↑i) (Il c ↑i) (m i)) = rexp (Gc t) * rexp (-rexp (Gt t) * (lam m / 2 + Kap)) * (cb b m * cb c m)
  have : exp (-exp (Gt t)*(lam m/2+Kap)) = exp (-exp (Gt t)*Kap)*∏ k, Hm t (m k) := by
    simp only [Hm, lam, ← exp_sum, ← exp_add, ← mul_sum, ← sum_div]; congr 1; /-> ⊢ -rexp (Gt t) * ((∑ k, (↑(m k) * π / (Lw + Lw)) ^ 2) / 2 + Kap) = -rexp (Gt t) * Kap + -rexp (Gt t) * ((∑ k, (↑(m k) * π / (Lw + Lw)) ^ 2) / 2) -/ ring
  simp only [this, Gk, cb, Fin.prod_univ_three]; ring
def AA (f h : Fn) : ℝ := TT f h+Kap*ip f h
lemma Bil.add {B C} (b : Bil B) (c : Bil C) (t : ℝ) : Bil fun f h => B f h+t*C f h := ⟨fun f h => by rw [b.symm, c.symm], fun n d f h p q => by
  --> ⊢ B (lc n d f) h + t * C (lc n d f) h = ∑ i ∈ range n, d i * (B (f i) h + t * C (f i) h)
  rw [b.left _ _ _ _ p q, c.left _ _ _ _ p q, mul_sum, ← sum_add_distrib]; sc; /-> x✝ : x✝¹ ∈ range n  ⊢ d x✝¹ * B (f x✝¹) h + t * (d x✝¹ * C (f x✝¹) h) = d x✝¹ * (B (f x✝¹) h + t * C (f x✝¹) h) -/ ring⟩
lemma bA : Bil AA := bT.add bip Kap
lemma a2 (i j) : AA (g i) (g j) = A2 i j := by rw [AA, t2, s2, A2]
lemma greenb (h : Tail.Facts) (y) (hf : Trial f) : 2*ip (lc NB y ind) f ≤ AA f f+(quad NB Gb y+ILam*∑ b ∈ range NB, y b^2*Vol b) := by
  obtain ⟨F,t,a,b,-,d⟩ := limits hf
  --> F : ℕ → Space → ℝ;  t : ∀ (n : ℕ), Test (F n)
  --> a : Filter.Tendsto (fun n => TT (F n) (F n)) Filter.atTop (nhds (TT f f))
  --> b : Filter.Tendsto (fun n => ip (F n) (F n)) Filter.atTop (nhds (ip f f))
  --> d : ∀ (V : Space → ℝ), Weight V → Filter.Tendsto (fun n => ip V (F n)) Filter.atTop (nhds (ip V f))
  refine le_of_tendsto_of_tendsto' ((d _ (li_s y).weight).const_mul 2) ((a.add (b.const_mul Kap)).add_const _) fun n => ?_
  --> n : ℕ  ⊢ 2 * ip (lc NB y ind) (F n) ≤ TT (F n) (F n) + Kap * ip (F n) (F n) + …
  have t := t n; generalize F n = u at t ⊢
  --> u : Space → ℝ;  t : Test u
  --> ⊢ 2 * ip (lc NB y ind) u ≤ TT u u + Kap * ip u u + (quad NB Gb y + ILam * ∑ b ∈ range NB, y b ^ 2 * Vol b)
  have L0 := h.1.1
  --> L0 : 0 < Lw
  have L : -Lw < Lw := by linarith
  have k0 : 0 < Kap := exp_pos _
  have i0 : 0 < ILam := exp_pos _
  have out (y) (f : Fn) : ∫ x in big, lc NB y ind x*f x = ∫ x, lc NB y ind x*f x := setIntegral_eq_integral_of_forall_compl_eq_zero fun x hx => by
    --> hf : Trial f✝;  a : Filter.Tendsto (fun n => TT (F n) (F n)) Filter.atTop (nhds (TT f✝ f✝))
    --> b : Filter.Tendsto (fun n => ip (F n) (F n)) Filter.atTop (nhds (ip f✝ f✝))
    --> d : ∀ (V : Space → ℝ), Weight V → Filter.Tendsto (fun n => ip V (F n)) Filter.atTop (nhds (ip V f✝))
    --> x : Space;  hx : x ∉ big  ⊢ lc NB y ind x * f x = 0
    rcases ind_cases h x with e|⟨b,hb,m,-⟩; /-> e : ∀ (y : ℕ → ℝ), lc NB y ind x = 0 -/ simp [e]
    --> b : ℕ;  hb : b < NB;  m : x ∈ bx b
    exact (hx fun k => ⟨(h.2.1 b hb k k.2).1.trans (m k).1, (m k).2.trans_le (h.2.1 b hb k k.2).2.2.1⟩).elim
  have ii (b) {f : Fn} (c : Continuous f) : Integrable fun x => ind b x*f x :=
    ((cub_int (a := fun k => Lo b k) (b := fun k => Up b k) c).integrable_indicator measurableSet_cuboid).congr (.of_forall fun x => by by_cases h : x ∈ bx b <;> simp only [ind] <;> unfold bx at * <;> simp [h])
  have ex (y) {f : Fn} (c : Continuous f) : Integrable (fun x => lc NB y ind x*f x) ∧ ∫ x in big, lc NB y ind x*f x = ∑ b ∈ range NB, y b*∫ x in bx b, f x := by
    rw [out]; simp only [lc, sum_mul, ← ind_i, ← integral_const_mul, mul_assoc]
    --> ⊢ Integrable (fun x => ∑ x_1 ∈ range NB, y x_1 * (ind x_1 x * f x)) volume ∧ ∫ (x : Space), ∑ x_1 ∈ range NB, y x_1 * (ind x_1 x * f x) = ∑ x ∈ range NB, ∫ (a : Space), y x * (ind x a * f a)
    exact ⟨integrable_finsetSum _ fun b _ => (ii b c).const_mul _, integral_finsetSum _ fun b _ => (ii b c).const_mul _⟩
  have sq' (x) : lc NB y ind x^2 = lc NB (fun b => y b^2) ind x*1 := by rcases ind_cases h x with e|⟨b,-,-,e⟩ <;> simp [e]
  have ml : MemLp (lc NB y ind) 2 (volume.restrict big) := ((memLp_two_iff_integrable_sq (li_s y).aestronglyMeasurable).2 (by simp only [sq']; exact (ex _ continuous_const).1)).restrict _
  have mu := t.memLp.restrict big
  --> mu : MemLp u 2 (volume.restrict big)
  have cm (m) : Continuous (md m) := by unfold md cosineMode; /-> ⊢ Continuous fun x => ∏ k, (if m k = 0 then 1 else √2) / √(Lw - -Lw) * cos (↑(m k) * (π / (Lw - -Lw) * (x.ofLp k - -Lw))) -/ fun_prop
  have cu := t.smooth.continuous
  --> cu : Continuous u
  have nl : ∫ x in big, lc NB y ind x^2 = ∑ b ∈ range NB, y b^2*Vol b := by
    simp only [sq']; rw [(ex _ continuous_const).2]; sc b hb; congr 1
    --> b : ℕ;  hb : b ∈ range NB  ⊢ ∫ (x : Space) in bx b, 1 = Vol b
    have := integral_cuboid_prod (a := fun k => Lo b k) (b := fun k => Up b k) fun _ _ => 1
    --> this : ∫ (x : Space) in cuboid (fun k => Lo b ↑k) fun k => Up b ↑k, ∏ k, 1 = ∏ k, ∫ (t : ℝ) in Set.Ico (Lo b ↑k) (Up b ↑k), 1
    simp only [prod_const_one] at this; rw [bx, this, Vol, prod_range]
    --> this : ∫ (x : Space) in …, 1 = …
    --> ⊢ ∏ k, ∫ (t : ℝ) in Set.Ico (Lo b ↑k) (Up b ↑k), 1 = ∏ i, (Up b ↑i - Lo b ↑i)
    exact prod_congr rfl fun k _ => by simp [(h.2.1 b (mem_range.1 hb) k k.2).2.1.le]
  let l m := ∑ b ∈ range NB, cb b m*y b
  let c m := ∫ x in big, md m x*u x
  have el (m) : ∫ x in big, md m x*lc NB y ind x = l m := by
    simp only [mul_comm (md m _)]; rw [(ex y (cm m)).2]; sc b hb; /-> b : ℕ;  hb : b ∈ range NB  ⊢ y b * ∫ (x : Space) in bx b, md m x = cb b m * y b -/ rw [cb_eq h (mem_range.1 hb), mul_comm]
  have P1 := pars L ml; have P2 := pars L mu; have P3 := pars L (ml.add mu)
  --> P1 : HasSum (fun m => (∫ (x : Space) in big, md m x * lc NB y ind x) ^ 2) (∫ (x : Space) in big, lc NB y ind x ^ 2)
  --> P2 : HasSum (fun m => (∫ (x : Space) in big, md m x * u x) ^ 2) (∫ (x : Space) in big, u x ^ 2)
  --> P3 : HasSum (fun m => (∫ (x : Space) in big, md m x * (lc NB y ind + u) x) ^ 2) (∫ (x : Space) in big, (lc NB y ind + u) x ^ 2)
  have e1 (m) : ∫ x in big, md m x*(lc NB y ind+u) x = l m+c m := by
    rw [← el]; simp only [Pi.add_apply, mul_add]
    --> ⊢ ∫ (x : Space) in big, md m x * lc NB y ind x + md m x * u x = (∫ (x : Space) in big, md m x * lc NB y ind x) + c m
    exact integral_add (by simpa only [mul_comm] using (ex y (cm m)).1.restrict) (cub_int ((cm m).mul cu))
  have e3 : ∫ x in big, (lc NB y ind+u) x^2 = (∫ x in big, lc NB y ind x^2)+(∫ x in big, u x^2)+2*ip (lc NB y ind) u := by
    simp only [Pi.add_apply, add_sq', mul_assoc]
    --> ⊢ ∫ (x : Space) in big, lc NB y ind x ^ 2 + u x ^ 2 + 2 * (lc NB y ind x * u x) = …
    rw [integral_add (ml.integrable_sq.fun_add mu.integrable_sq) ((ex y cu).1.restrict.const_mul 2), integral_add ml.integrable_sq mu.integrable_sq, integral_const_mul, out, ip]
  simp only [e1, e3, el, nl] at P1 P3
  --> P1 : HasSum (fun m => l m ^ 2) (∑ b ∈ range NB, y b ^ 2 * Vol b)
  --> P3 : HasSum (fun m => (l m + c m) ^ 2) ((∑ b ∈ range NB, y b ^ 2 * Vol b + ∫ (x : Space) in big, u x ^ 2) + 2 * ip (lc NB y ind) u)
  have P := P3.sub (P1.add P2); rw [add_sub_cancel_left] at P
  --> P : HasSum (fun b => (l b + c b) ^ 2 - (l b ^ 2 + (∫ (x : Space) in big, md b x * u x) ^ 2)) (2 * ip (lc NB y ind) u)
  refine hasSum_le_of_sum_le P fun s => ?_
  --> s : Finset (Fin 3 → ℕ)
  --> ⊢ ∑ i ∈ s, ((l i + c i) ^ 2 - (l i ^ 2 + (∫ (x : Space) in big, md i x * u x) ^ 2)) ≤ …
  have gn (m) : 0 ≤ gm m := by unfold gm; /-> ⊢ 0 ≤ ∑ t ∈ range NT, rexp (Gc t) * rexp (-rexp (Gt t) * (lam m / 2 + Kap)) -/ positivity
  have key (m) : (l m+c m)^2-(l m^2+c m^2) ≤ lam m*c m^2/2+Kap*c m^2+ILam*l m^2+if m ∈ cube then gm m*l m^2 else 0 := by
    have l0 : 0 ≤ lam m := by unfold lam; /-> ⊢ 0 ≤ ∑ k, (↑(m k) * π / (Lw + Lw)) ^ 2 -/ positivity
    have p : 0 < lam m/2+Kap := by positivity
    obtain ⟨-,-,-,-,-,⟨a,b,c',d,e⟩,ch,-⟩ := h
    --> a : 0 < NMg;  b : 0 < Mg 0;  c' : Mg 0 ^ 2 ≤ Kap;  d : Mg NMg = 0
    --> e : 1 ≤ ILam * ((↑NM * π / (Lw + Lw)) ^ 2 / 2)
    --> ch : ∀ i < NMg, -ILam ≤ PG (Mg i) (Mg (i + 1)) 0 + ∑ k ∈ range 5, min 0 (PG (Mg i) (Mg (i + 1)) (k + 1))
    have q : 1/(lam m/2+Kap) ≤ ILam+if m ∈ cube then gm m else 0 := by
      split_ifs with z
      --> z : m ∈ cube  ⊢ 1 / (lam m / 2 + Kap) ≤ ILam + gm m
      · have := ((minorant_power (-1) 2 b).add (.sum fun t _ => minorant_gaussian (exp (Gc t)) (exp_pos (Gt t)).le)).le (x := √(lam m/2+Kap)) ch a b.le (sqrt_pos.2 p) (le_sqrt_of_sq_le (by linarith)) (.inl d)
        --> this : -ILam ≤ -1 / √(lam m / 2 + Kap) ^ 2 + ∑ j ∈ range NT, rexp (Gc j) * rexp (-rexp (Gt j) * √(lam m / 2 + Kap) ^ 2)
        simp only [sq_sqrt p.le, neg_div] at this; unfold gm; /-> this : -ILam ≤ -(1 / (lam m / 2 + Kap)) + ∑ x ∈ range NT, rexp (Gc x) * rexp (-rexp (Gt x) * (lam m / 2 + Kap))  ⊢ 1 / (lam m / 2 + Kap) ≤ ILam + ∑ t ∈ range NT, rexp (Gc t) * rexp (-rexp (Gt t) * (lam m / 2 + Kap)) -/ linarith
      --> z : m ∉ cube  ⊢ 1 / (lam m / 2 + Kap) ≤ ILam + 0
      · simp [cube] at z; obtain ⟨k,z⟩ := z
        --> k : Fin 3;  z : NM ≤ m k
        have : (NM*π/(Lw+Lw))^2 ≤ lam m := le_trans (by gcongr) (single_le_sum (f := fun k => (m k*π/(Lw+Lw))^2) (fun _ _ => sq_nonneg _) (mem_univ k))
        rw [div_le_iff₀ p, add_zero]; /-> ⊢ 1 ≤ ILam * (lam m / 2 + Kap) -/ exact e.trans (by gcongr _*?_; /-> ⊢ (↑NM * π / (Lw + Lw)) ^ 2 / 2 ≤ lam m / 2 + Kap -/ linarith)
    have q := mul_le_mul_of_nonneg_right q (sq_nonneg (l m))
    --> q : 1 / (lam m / 2 + Kap) * l m ^ 2 ≤ (ILam + if m ∈ cube then gm m else 0) * l m ^ 2
    have : 2*l m*c m-(lam m/2+Kap)*c m^2 ≤ 1/(lam m/2+Kap)*l m^2 := by
      rw [one_div_mul_eq_div, le_div_iff₀ p]; /-> ⊢ (2 * l m * c m - (lam m / 2 + Kap) * c m ^ 2) * (lam m / 2 + Kap) ≤ l m ^ 2 -/ linarith [sq_nonneg (l m-(lam m/2+Kap)*c m)]
    split_ifs at q ⊢ <;> linarith
  refine (sum_le_sum fun m _ => key m).trans ?_
  --> ⊢ ∑ i ∈ s, (lam i * c i ^ 2 / 2 + Kap * c i ^ 2 + ILam * l i ^ 2 + if i ∈ cube then gm i * l i ^ 2 else 0) ≤ …
  simp only [sum_add_distrib, ← mul_sum, ← sum_div, sum_ite_mem]
  --> ⊢ (∑ i ∈ s, lam i * c i ^ 2) / 2 + Kap * ∑ i ∈ s, c i ^ 2 + ILam * ∑ i ∈ s, l i ^ 2 + ∑ i ∈ s ∩ cube, gm i * l i ^ 2 ≤ …
  have A : ∑ m ∈ s, lam m*c m^2 ≤ ∫ x, gradSq u x := by
    have := (expands_cosine_box (fun _ => L) t).energy s
    --> this : ∑ m ∈ s, (∑ k, (↑(m k) * π / (Lw - -Lw)) ^ 2) * (∫ (x : Space) in cuboid (fun x => -Lw) fun x => Lw, (∏ k, cosineMode (-Lw) Lw (m k) (x.ofLp k)) * u x) ^ 2 ≤ ∫ (x : Space) in cuboid (fun x => -Lw) fun x => Lw, gradSq u x
    simp only [sub_neg_eq_add] at this
    --> this : ∑ x ∈ s, (∑ x_1, (↑(x x_1) * π / (Lw + Lw)) ^ 2) * (∫ (x_1 : Space) in cuboid (fun x => -Lw) fun x => Lw, (∏ x_2, cosineMode (-Lw) Lw (x x_2) (x_1.ofLp x_2)) * u x_1) ^ 2 ≤ …
    exact this.trans (setIntegral_le_integral (by fun_prop) (.of_forall (gs_nn u)))
  have B : ∑ m ∈ s, c m^2 ≤ ip u u := (sum_le_hasSum s (fun _ _ => sq_nonneg _) P2).trans (by
    --> ⊢ ∫ (x : Space) in big, u x ^ 2 ≤ ip u u
    simp only [sq]; /-> ⊢ ∫ (x : Space) in big, u x * u x ≤ ip u u -/ exact setIntegral_le_integral (by fun_prop) (.of_forall fun _ => mul_self_nonneg _))
  have C := sum_le_hasSum s (fun _ _ => sq_nonneg _) P1
  --> C : ∑ i ∈ s, l i ^ 2 ≤ ∑ b ∈ range NB, y b ^ 2 * Vol b
  have D : ∑ m ∈ s ∩ cube, gm m*l m^2 ≤ quad NB Gb y := by
    rw [funext₂ gb_eq, quad_sum]; simp only [quad_mul, quad_outer, ← sq]
    --> ⊢ ∑ m ∈ s ∩ cube, gm m * l m ^ 2 ≤ ∑ x ∈ cube, gm x * (∑ i ∈ range NB, cb i x * y i) ^ 2
    exact sum_le_sum_of_subset_of_nonneg inter_subset_right fun m _ _ => mul_nonneg (gn m) (sq_nonneg _)
  rw [T_eq t.trial]; /-> ⊢ … ≤ (∫ (x : Space), gradSq u x) / 2 + Kap * ip u u + … -/ linarith [mul_le_mul_of_nonneg_left B k0.le, mul_le_mul_of_nonneg_left C i0.le]
def ww (i : ℕ) : Fn := lc N2 (Wc i) g
lemma ww_t (i) : Trial (ww i) := lc_trial gt
lemma tail (h : Tail.Facts) (hf : Trial f) : wp UU f f ≤ De0*ip f f+Eps*TT f f+Al1*AA f f+∑ i ∈ range K1, AA (ww i) f^2 := by
  have a0 : 0 < Al1 := exp_pos _
  let y b := Bu b/Vol b*ip (ind b) f
  let o i := ∑ b ∈ range NB, Bw b i*y b
  let z i := Wd i*o i
  let w := lc K1 z ww
  have tw : Trial w := lc_trial ww_t
  have gr := greenb h y (f := fun x => Al1*f x+1*w x) (by fun_prop)
  --> gr : (2 * ip (lc NB y ind) fun x => Al1 * f x + 1 * w x) ≤ (AA (fun x => Al1 * f x + 1 * w x) fun x => Al1 * f x + 1 * w x) + (quad NB Gb y + ILam * ∑ b ∈ range NB, y b ^ 2 * Vol b)
  have ⟨_,_,_,_,_,_,_,p1,p2,_⟩ := h
  --> left✝⁶ : 0 < Lw ∧ Far 0 Lw ≤ De0 ∧ ∀ k < 3, Eg k 0 = -Lw ∧ Eg k NE = Lw
  --> left✝⁵ : ∀ b < NB, ∀ k < 3, -Lw ≤ Lo b k ∧ Lo b k < Up b k ∧ Up b k ≤ Lw ∧ 2 * Bu b / Eps ≤ (π / (Up b k - Lo b k)) ^ 2
  --> left✝⁴ : ∀ b < NB, ∀ c < b, Numerics.Sep b c = 0
  --> left✝³ : ∀ i < NE, ∀ j < NE, ∀ l < NE, Own i j l < NB ∧ In1 (Own i j l) 0 i = 0 ∧ In1 (Own i j l) 1 j = 0 ∧ In1 (Own i j l) 2 l = 0
  --> left✝² : ∀ b < NB, Bad 40 0 (De0 + Bu b) ((Lo b 0 + Up b 0) / 2) ((Lo b 1 + Up b 1) / 2) ((Lo b 2 + Up b 2) / 2) ((Up b 0 - Lo b 0) / 2) ((Up b 1 - Lo b 1) / 2) ((Up b 2 - Lo b 2) / 2) = 0
  --> left✝¹ : 0 < NMg ∧ 0 < Mg 0 ∧ Mg 0 ^ 2 ≤ Kap ∧ Mg NMg = 0 ∧ 1 ≤ ILam * ((↑NM * π / (Lw + Lw)) ^ 2 / 2)
  --> left✝ : ∀ i < NMg, -ILam ≤ PG (Mg i) (Mg (i + 1)) 0 + ∑ k ∈ range 5, min 0 (PG (Mg i) (Mg (i + 1)) (k + 1))
  --> p1 : psd K1 fun i l => (if i = l then 1 / Wd i - Al1 else 0) - ∑ j ∈ range N2, Wc i j * Wa l j
  --> p2 : psd NB fun b c => (if b = c then Al1 * (Vol b / Bu b) - ILam * Vol b else 0) + if b < c then 0 else Wt b c * (∑ i ∈ range K1, Bz b i * Bw c i - Gb b c)
  --> right✝ : (0 < NMs ∧ Ms 0 = 0 ∧ Ms NMs = 0) ∧ (∀ a < 10, ∀ i < NMs, -1e-5 ≤ PH a (Ms i) (Ms (i + 1)) 0 + ∑ k ∈ range 6, min 0 (PH a (Ms i) (Ms (i + 1)) (k + 1))) ∧ True
  have e1 : ip (lc NB y ind) (fun x => Al1*f x+1*w x) = Al1*∑ b ∈ range NB, Bu b/Vol b*ip (ind b) f^2+∑ i ∈ range K1, z i*o i := by
    simp only [ip, mul_add, one_mul, mul_left_comm _ Al1]
    --> ⊢ ∫ (x : Space), Al1 * (lc NB y ind x * f x) + lc NB y ind x * w x = Al1 * ∑ b ∈ range NB, Bu b / Vol b * (∫ (x : Space), ind b x * f x) ^ 2 + ∑ i ∈ range K1, z i * o i
    rw [integral_add (by fun_prop) (by fun_prop), integral_const_mul, int_ind _ hf.rapid, int_lc (li_s y).weight _ _ ww_t]
    --> ⊢ (Al1 * ∑ b ∈ range NB, y b * ∫ (x : Space) in bx b, f x) + ∑ i ∈ range K1, z i * ∫ (x : Space), lc NB y ind x * ww i x = …
    congr 1
    --> ⊢ Al1 * ∑ b ∈ range NB, y b * ∫ (x : Space) in bx b, f x = Al1 * ∑ b ∈ range NB, Bu b / Vol b * (∫ (x : Space), ind b x * f x) ^ 2
    · congr 1; sc; simp only [y, ip, ind_i]; /-> x✝¹ : ℕ;  x✝ : x✝¹ ∈ range NB  ⊢ (Bu x✝¹ / Vol x✝¹ * ∫ (x : Space) in bx x✝¹, f x) * ∫ (x : Space) in bx x✝¹, f x = Bu x✝¹ / Vol x✝¹ * (∫ (x : Space) in bx x✝¹, f x) ^ 2 -/ ring
    --> ⊢ ∑ i ∈ range K1, z i * ∫ (x : Space), lc NB y ind x * ww i x = ∑ i ∈ range K1, z i * o i
    · sc i hi; rw [int_ind _ (ww_t i).rapid]; congr 1; sc b hb
      --> i : ℕ;  hi : i ∈ range K1;  b : ℕ;  hb : b ∈ range NB
      --> ⊢ y b * ∫ (x : Space) in bx b, ww i x = Bw b i * y b
      rw [← ind_i, ww, int_lc (ind_s b).weight _ _ gt, mul_comm]; /-> ⊢ (∑ i_1 ∈ range N2, Wc i i_1 * ∫ (x : Space), ind b x * g i_1 x) * y b = Bw b i * y b -/ simp only [bg_eq h (mem_range.1 hb), Bw]
  have e2 : AA w w ≤ ∑ i ∈ range K1, (z i*o i-Al1*z i^2) := by
    rw [bA.qd _ _ ww_t ww_t]; simp only [ww, bA.both _ _ _ _ gt gt, a2]
    --> ⊢ quad K1 (fun i j => ∑ x ∈ range N2, Wc i x * ∑ x_1 ∈ range N2, Wc j x_1 * A2 x x_1) z ≤ …
    refine (quad_le p1 z).trans_eq ?_
    --> ⊢ quad K1 (fun i j => if i = j then 1 / Wd i - Al1 else 0) z = ∑ i ∈ range K1, (z i * o i - Al1 * z i ^ 2)
    rw [quad_diagonal]; sc i hi; simp only [z]; by_cases e : Wd i = 0; simp [e]; /-> i : ℕ;  hi : i ∈ range K1;  e : ¬Wd i = 0  ⊢ (1 / Wd i - Al1) * (Wd i * o i) ^ 2 = Wd i * o i * o i - Al1 * (Wd i * o i) ^ 2 -/ field_simp
  have e3 := quad_nonneg p2 y
  --> e3 : 0 ≤ quad NB (fun b c => (if b = c then Al1 * (Vol b / Bu b) - ILam * Vol b else 0) + if b < c then 0 else Wt b c * (∑ i ∈ range K1, Bz b i * Bw c i - Gb b c)) y
  rw [quad_add, quad_diagonal, quad_tri (fun b c => by simp only [gb_eq, Bz]; congr 1 <;> sc <;> ring), quad_sub, quad_sum] at e3
  --> e3 : 0 ≤ ∑ i ∈ range NB, (Al1 * (Vol i / Bu i) - ILam * Vol i) * y i ^ 2 + (∑ a ∈ range K1, quad NB (fun b c => Bz b a * Bw c a) y - quad NB Gb y)
  have e4 (i) : quad NB (fun b c => Bz b i*Bw c i) y = z i*o i := by rw [quad_outer]; /-> ⊢ (∑ i_1 ∈ range NB, Bz i_1 i * y i_1) * ∑ i_1 ∈ range NB, Bw i_1 i * y i_1 = z i * o i -/ simp only [Bz, z, o, mul_assoc, ← mul_sum]
  have e5 (b) : (Al1*(Vol b/Bu b)-ILam*Vol b)*y b^2 = Al1*(Bu b/Vol b*ip (ind b) f^2)-ILam*(y b^2*Vol b) := by
    have : 0 < Bu b := exp_pos _
    simp only [y]; by_cases e : Vol b = 0; simp [e]; /-> e : ¬Vol b = 0  ⊢ … * (Bu b / Vol b * ip (ind b) f) ^ 2 = … - ILam * ((Bu b / Vol b * ip (ind b) f) ^ 2 * Vol b) -/ field_simp
  simp only [e4, e5, sum_sub_distrib, ← mul_sum] at e2 e3
  --> e2 : AA w w ≤ ∑ x ∈ range K1, z x * o x - Al1 * ∑ i ∈ range K1, z i ^ 2
  --> e3 : 0 ≤ Al1 * ∑ i ∈ range NB, Bu i / Vol i * ip (ind i) f ^ 2 - ILam * ∑ i ∈ range NB, y i ^ 2 * Vol i + (∑ x ∈ range K1, z x * o x - quad NB Gb y)
  have e6 : 2*AA f w ≤ ∑ i ∈ range K1, z i^2+∑ i ∈ range K1, AA (ww i) f^2 := by
    rw [bA.symm, bA.left _ _ _ _ ww_t hf, mul_sum, ← sum_add_distrib]; /-> ⊢ ∑ i ∈ range K1, 2 * (z i * AA (ww i) f) ≤ ∑ x ∈ range K1, (z x ^ 2 + AA (ww x) f ^ 2) -/ exact sum_le_sum fun i _ => by linarith [sq_nonneg (z i-AA (ww i) f)]
  rw [e1, bA.sq _ _ hf tw] at gr
  --> gr : 2 * (Al1 * ∑ b ∈ range NB, Bu b / Vol b * ip (ind b) f ^ 2 + ∑ i ∈ range K1, z i * o i) ≤ Al1 ^ 2 * AA f f + 2 * Al1 * 1 * AA f w + 1 ^ 2 * AA w w + …
  refine le_of_mul_le_mul_left ?_ a0
  --> ⊢ Al1 * wp UU f f ≤ Al1 * (De0 * ip f f + Eps * TT f f + Al1 * AA f f + ∑ i ∈ range K1, AA (ww i) f ^ 2)
  linarith [mul_le_mul_of_nonneg_left e6 a0.le, mul_le_mul_of_nonneg_left (poinc h hf) a0.le]
def sf (a : ℕ) (x : Space) : ℝ := softCoulomb (exp (Mu a)) ‖x-pt (NX a)‖
@[fun_prop] lemma sf_w (a) : Weight (sf a) := HermiteGaussian.weight_soft (by fun_prop)
def Ut : Fn := lc 10 NZ fun a x => cl a x-sf a x
@[fun_prop] lemma Ut_w : Weight Ut := by unfold Ut lc; /-> ⊢ Weight fun x => ∑ i ∈ range 10, NZ i * (fun a x => cl a x - sf a x) i x -/ fun_prop
lemma nz (a) : 0 ≤ NZ a := by unfold NZ; /-> ⊢ 0 ≤ if a = 0 then 6 else if a = 1 then 5 else if a = 2 then 6 else if a = 3 then 9 else if a = 4 then 1 else if a = 5 then 1 else if a = 6 then 1 else if a = 7 then 1 else if a = 8 then 1 else if a = 9 then 1 else 0 -/ split_ifs <;> norm_num
lemma Ut_nn (hf : Trial f) : 0 ≤ wp Ut f f := by
  rw [Ut, wp_lc _ _ (fun _ => by fun_prop) hf hf]
  --> ⊢ 0 ≤ ∑ i ∈ range 10, NZ i * wp (fun x => cl i x - sf i x) f f
  exact sum_nonneg fun a _ => mul_nonneg (nz a) (integral_nonneg_of_ae ((volume.ae_ne (pt (NX a))).mono fun x hx => mul_nonneg (sub_nonneg.2 (softCoulomb_le _ (norm_sub_pos_iff.2 hx))) (mul_self_nonneg _)))
lemma Ut_le (h : Tail.Facts) (hf : Trial f) : wp Ut f f ≤ HT*TT f f+HS*ip f f := by
  obtain ⟨F,t,a,b,c,-⟩ := limits hf
  --> F : ℕ → Space → ℝ;  t : ∀ (n : ℕ), Test (F n)
  --> a : Filter.Tendsto (fun n => TT (F n) (F n)) Filter.atTop (nhds (TT f f))
  --> b : Filter.Tendsto (fun n => ip (F n) (F n)) Filter.atTop (nhds (ip f f))
  --> c : ∀ (V : Space → ℝ), Weight V → Filter.Tendsto (fun n => wp V (F n) (F n)) Filter.atTop (nhds (wp V f f))
  refine le_of_tendsto_of_tendsto' (c _ Ut_w) ((a.const_mul _).add (b.const_mul _)) fun n => ?_
  --> n : ℕ  ⊢ wp Ut (F n) (F n) ≤ HT * TT (F n) (F n) + HS * ip (F n) (F n)
  have t := t n; generalize F n = u at t ⊢
  --> u : Space → ℝ;  t : Test u  ⊢ wp Ut u u ≤ HT * TT u u + HS * ip u u
  obtain ⟨-,-,-,-,-,-,-,-,-,⟨m0,m1,m2⟩,ch,-⟩ := h
  --> m0 : 0 < NMs;  m1 : Ms 0 = 0;  m2 : Ms NMs = 0
  --> ch : ∀ a < 10, ∀ i < NMs, -1e-5 ≤ PH a (Ms i) (Ms (i + 1)) 0 + ∑ k ∈ range 6, min 0 (PH a (Ms i) (Ms (i + 1)) (k + 1))
  rw [Ut, wp_lc _ _ (fun _ => by fun_prop) t.trial t.trial, HT, HS, sum_mul, sum_mul, ← sum_add_distrib]
  --> ⊢ ∑ i ∈ range 10, NZ i * wp (fun x => cl i x - sf i x) u u ≤ ∑ x ∈ range 10, (NZ x * (8 * rexp (Het x)) * TT u u + NZ x * 1e-5 * ip u u)
  refine sum_le_sum fun a ha => ?_
  --> a : ℕ;  ha : a ∈ range 10
  --> ⊢ NZ a * wp (fun x => cl a x - sf a x) u u ≤ NZ a * (8 * rexp (Het a)) * TT u u + NZ a * 1e-5 * ip u u
  simp only [mul_assoc, ← mul_add]; refine mul_le_mul_of_nonneg_left ?_ (nz a)
  --> ⊢ wp (fun x => cl a x - sf a x) u u ≤ 8 * (rexp (Het a) * TT u u) + 1e-5 * ip u u
  have : wp (fun x => cl a x-sf a x) u u ≤ exp (Het a)*(∫ x, 1/‖x-pt (NX a)‖^2*u x^2)+0.00001*ip u u := by
    rw [ip, ← integral_const_mul, ← integral_const_mul, ← integral_add (by fun_prop) (by fun_prop)]
    --> ⊢ wp (fun x => cl a x - sf a x) u u ≤ ∫ (a_1 : Space), rexp (Het a) * (1 / ‖a_1 - pt (NX a)‖ ^ 2 * u a_1 ^ 2) + 1e-5 * (u a_1 * u a_1)
    refine integral_mono_ae (by fun_prop) (by fun_prop) ((volume.ae_ne (pt (NX a))).mono fun x hx => ?_)
    --> x : Space;  hx : x ≠ pt (NX a)
    --> ⊢ (fun x => (fun x => cl a x - sf a x) x * (u x * u x)) x ≤ (fun a_1 => …) x
    have := ((minorant_poles _ (-1) (.inl (exp_pos (Het a)))).add (minorant_soft 1 (exp (Mu a)))).le (ch a (mem_range.1 ha)) m0 m1.ge (norm_sub_pos_iff.2 hx) (by rw [m1]; positivity) (.inl m2)
    --> this : -1e-5 ≤ rexp (Het a) / ‖x - pt (NX a)‖ ^ 2 + -1 / ‖x - pt (NX a)‖ + 1 * softCoulomb (rexp (Mu a)) ‖x - pt (NX a)‖
    simp only [cl, sf]; /-> ⊢ (1 / ‖x - pt (NX a)‖ - softCoulomb (rexp (Mu a)) ‖x - pt (NX a)‖) * (u x * u x) ≤ rexp (Het a) * (1 / ‖x - pt (NX a)‖ ^ 2 * u x ^ 2) + 1e-5 * (u x * u x) -/ linear_combination mul_le_mul_of_nonneg_right this (sq_nonneg (u x))
  rw [T_eq t.trial]; /-> ⊢ wp (fun x => cl a x - sf a x) u u ≤ 8 * (rexp (Het a) * ((∫ (x : Space), gradSq u x) / 2)) + 1e-5 * ip u u -/ linarith [mul_le_mul_of_nonneg_left (hardy t (pt (NX a))) (exp_pos (Het a)).le]
end Mol
end
end

-- Module Quart
section
open QM Finset Real Numerics
open scoped RealInnerProductSpace
noncomputable section
namespace Mol
def bb (c : ℕ → ℝ) : Fn := lc N1 c g
@[fun_prop] lemma bb_t (c) : Trial (bb c) := lc_trial gt
lemma ip_bb (c d) : ip (bb c) (bb d) = ∑ p ∈ range N1, c p*∑ q ∈ range N1, d q*S2 p q := by simp only [bb, bip.both _ _ _ _ gt gt, s2]
def bi (W : ℕ → ℕ → ℝ) : Fn := lc NF (fun _ => 1) fun a => lc N1 (W a) fun p x => ff a x*g p x
lemma fg_t (a p) : Trial fun x => ff a x*g p x := by fun_prop
lemma bi_t (W) : Trial (bi W) := lc_trial fun a => lc_trial (fg_t a)
lemma bi_l {B} (H : Bil B) (W) {f : Fn} (hf : Trial f) : B (bi W) f = ∑ a ∈ range NF, ∑ p ∈ range N1, W a p*B (fun x => ff a x*g p x) f := by
  rw [bi, H.left _ _ _ _ (fun a => lc_trial (fg_t a)) hf]; /-> ⊢ ∑ i ∈ range NF, 1 * B (lc N1 (W i) fun i_1 x => ff i x * g i_1 x) f = … -/ simp only [one_mul, H.left _ _ _ _ (fg_t _) hf]
lemma bi_o (v c) : (fun x => lc NF v ff x*bb c x) = bi fun a p => v a*c p := by
  ext; simp only [bi, bb, lc, sum_mul_sum, one_mul]; sc; sc; /-> x✝⁴ : Space;  x✝³ : ℕ;  x✝² : x✝³ ∈ range NF;  x✝¹ : ℕ;  x✝ : x✝¹ ∈ range N1  ⊢ v x✝³ * ff x✝³ x✝⁴ * (c x✝¹ * g x✝¹ x✝⁴) = v x✝³ * c x✝¹ * (ff x✝³ x✝⁴ * g x✝¹ x✝⁴) -/ ring
def o4 (a b p q : ℕ) : ℝ := ∫ x, ff a x*ff b x*(g p x*g q x)
lemma bi_bi (W) : ip (bi W) (bi W) = ∑ a ∈ range NF, ∑ b ∈ range NF, ∑ p ∈ range N1, ∑ q ∈ range N1, W a p*W b q*o4 a b p q := by
  rw [bi_l bip _ (bi_t W)]; sc; rw [sum_comm]; sc; rw [ip_comm, bi_l bip _ (fg_t ..)]; simp only [mul_sum]; sc; sc
  --> x✝⁷ : ℕ;  x✝⁶ : x✝⁷ ∈ range NF;  x✝⁵ : ℕ;  x✝⁴ : x✝⁵ ∈ range N1;  x✝³ : ℕ;  x✝² : x✝³ ∈ range NF
  --> x✝¹ : ℕ;  x✝ : x✝¹ ∈ range N1
  --> ⊢ W x✝⁷ x✝⁵ * (W x✝³ x✝¹ * ip (fun x => ff x✝³ x * g x✝¹ x) fun x => ff x✝⁷ x * g x✝⁵ x) = W x✝⁷ x✝⁵ * W x✝³ x✝¹ * o4 x✝⁷ x✝³ x✝⁵ x✝¹
  rw [mul_assoc, o4, ip]; congr 3; ext; /-> x✝⁷ : x✝⁸ ∈ range NF;  x✝⁵ : x✝⁶ ∈ range N1;  x✝³ : x✝⁴ ∈ range NF;  x✝¹ : x✝² ∈ range N1;  x✝ : Space  ⊢ ff x✝⁴ x✝ * g x✝² x✝ * (ff x✝⁸ x✝ * g x✝⁶ x✝) = ff x✝⁸ x✝ * ff x✝⁴ x✝ * (g x✝⁶ x✝ * g x✝² x✝) -/ ring
lemma bi_bb (W c) : ip (bi W) (bb c) = ∑ a ∈ range NF, ∑ q ∈ range N1, ∑ p ∈ range N1, W a q*c p*O3 a q p := by
  rw [bi_l bip _ (bb_t c)]; sc; sc; rw [bb, bip.right _ _ gt (fg_t ..), mul_sum]; sc
  --> x✝⁵ : ℕ;  x✝⁴ : x✝⁵ ∈ range NF;  x✝³ : ℕ;  x✝² : x✝³ ∈ range N1;  x✝¹ : ℕ;  x✝ : x✝¹ ∈ range N1
  --> ⊢ W x✝⁵ x✝³ * (c x✝¹ * ip (fun x => ff x✝⁵ x * g x✝³ x) (g x✝¹)) = W x✝⁵ x✝³ * c x✝¹ * O3 x✝⁵ x✝³ x✝¹
  rw [mul_assoc, O3, ← s3, ip, ff]; congr 3; ext; /-> x✝⁵ : x✝⁶ ∈ range NF;  x✝³ : x✝⁴ ∈ range N1;  x✝¹ : x✝² ∈ range N1;  x✝ : Space  ⊢ g (Fi x✝⁶) x✝ * g x✝⁴ x✝ * g x✝² x✝ = g x✝⁴ x✝ * g x✝² x✝ * g (Fi x✝⁶) x✝ -/ ring
lemma sw {n m : ℕ} (f : ℕ → ℕ → ℝ) (t : ℝ) : (∑ k ∈ range n, ∑ a ∈ range m, f k a)/t = ∑ a ∈ range m, (∑ k ∈ range n, f k a)/t := by rw [sum_comm, sum_div]
lemma ha {n m : ℕ} {u : ℕ → ℝ} {f : ℕ → ℕ → ℝ} {w : ℕ → ℝ} {s t : ℝ} (h : ∀ a, u a/s+(∑ k ∈ range n, f k a)/t = w a) : (∑ a ∈ range m, u a)/s+(∑ k ∈ range n, ∑ a ∈ range m, f k a)/t = ∑ a ∈ range m, w a := by
  rw [sw, sum_div, ← sum_add_distrib]; /-> ⊢ ∑ x ∈ range m, (u x / s + (∑ k ∈ range n, f k x) / t) = ∑ a ∈ range m, w a -/ simp only [h]
lemma resid {Ψ : Fock} (n : ⟪Ψ,Ψ⟫ = 1) (i) : gam Ψ (bb (Xa i)) (bb (Ph i))-Ta i*gam Ψ (bb (Ph i)) (bb (Ph i))-∑ k ∈ range KM, (gam Ψ (bb (Xb i k)) (bb (E3 i k))+Tb i*gam Ψ (bb (E3 i k)) (bb (E3 i k)))-Res i ≤
    ∑ k ∈ range KM, (gam Ψ (fun x => lc NF (V3 i k) ff x*bb (E3 i k) x) (bb (Ph i))-gam Ψ (fun x => lc NF (V3 i k) ff x*bb (Ph i) x) (bb (E3 i k))) := by
  simp only [bi_o]
  --> ⊢ … ≤ ∑ x ∈ range KM, (gam Ψ (bi fun a p => V3 i x a * E3 i x p) (bb (Ph i)) - gam Ψ (bi fun a p => V3 i x a * Ph i p) (bb (E3 i x)))
  have e : ∑ k ∈ range KM, gam Ψ (bi fun a p => V3 i k a*E3 i k p) (bb (Ph i)) = gam Ψ (bi (Et i)) (bb (Ph i)) := by
    simp only [bi_l (bgam Ψ) _ (bb_t _), Et, sum_mul]; rw [sum_comm]; sc; /-> x✝ : x✝¹ ∈ range NF  ⊢ ∑ x ∈ range KM, ∑ p ∈ range N1, V3 i x x✝¹ * E3 i x p * gam Ψ (fun x => ff x✝¹ x * g p x) (bb (Ph i)) = ∑ p ∈ range N1, ∑ i_1 ∈ range KM, V3 i i_1 x✝¹ * E3 i i_1 p * gam Ψ (fun x => ff x✝¹ x * g p x) (bb (Ph i)) -/ rw [sum_comm]
  have a := gam_fit n (bb_t (Xa i)) (bi_t (Et i)) (bb_t (Ph i)) (t := Ta i) (exp_pos _)
  --> a : gam Ψ (bb (Xa i)) (bb (Ph i)) - gam Ψ (bi (Et i)) (bb (Ph i)) ≤ Ta i * gam Ψ (bb (Ph i)) (bb (Ph i)) + (ip (bb (Xa i)) (bb (Xa i)) - 2 * ip (bb (Xa i)) (bi (Et i)) + ip (bi (Et i)) (bi (Et i))) / (2 * Ta i)
  have b := sum_le_sum (s := range KM) fun k _ => gam_fit n (bi_t fun a p => V3 i k a*Ph i p) (bb_t (Xb i k)) (bb_t (E3 i k)) (t := Tb i) (exp_pos _)
  --> b : ∑ i_1 ∈ range KM, (gam Ψ (bi fun a p => V3 i i_1 a * Ph i p) (bb (E3 i i_1)) - gam Ψ (bb (Xb i i_1)) (bb (E3 i i_1))) ≤ ∑ i_1 ∈ range KM, (Tb i * gam Ψ (bb (E3 i i_1)) (bb (E3 i i_1)) + (ip (bi fun a p => V3 i i_1 a * Ph i p) (bi fun a p => V3 i i_1 a * Ph i p) - 2 * ip (bi fun a p => V3 i i_1 a * Ph i p) (bb (Xb i i_1)) + ip (bb (Xb i i_1)) (bb (Xb i i_1))) / (2 * Tb i))
  have c : ip (bi (Et i)) (bb (Xa i))/Ta i+(∑ k ∈ range KM, ip (bi fun a p => V3 i k a*Ph i p) (bb (Xb i k)))/Tb i = ∑ a ∈ range NF, Q3 i a := by
    simp only [bi_bb, Q3]; refine ha fun a => ?_
    --> a : ℕ
    --> ⊢ (∑ q ∈ range N1, ∑ p ∈ range N1, Et i a q * Xa i p * O3 a q p) / Ta i + (∑ k ∈ range KM, ∑ q ∈ range N1, ∑ p ∈ range N1, V3 i k a * Ph i q * Xb i k p * O3 a q p) / Tb i = if Fm i a = 0 then 0 else ∑ x ∈ range N1, if Bm i x = 0 then 0 else ∑ x_1 ∈ range N1, (Et i a x * (Xa i x_1 / Ta i) + Ph i x * ((∑ k ∈ range KM, V3 i k a * Xb i k x_1) / Tb i)) * O3 a x x_1
    rw [skip fun e => by simp [Et, V3, e]]; refine ha fun q => ?_
    --> q : ℕ
    --> ⊢ (∑ p ∈ range N1, Et i a q * Xa i p * O3 a q p) / Ta i + (∑ k ∈ range KM, …) / Tb i = if Bm i q = 0 then 0 else ∑ x ∈ range N1, (Et i a q * (Xa i x / Ta i) + Ph i q * ((∑ k ∈ range KM, V3 i k a * Xb i k x) / Tb i)) * O3 a q x
    rw [skip fun e => by simp [Et, E3, Ph, e]]; refine ha fun p => ?_
    --> p : ℕ
    --> ⊢ Et i a q * Xa i p * O3 a q p / Ta i + (∑ k ∈ range KM, …) / Tb i = (Et i a q * (Xa i p / Ta i) + Ph i q * ((∑ k ∈ range KM, V3 i k a * Xb i k p) / Tb i)) * O3 a q p
    simp only [mul_right_comm _ (Ph i q), ← sum_mul]; /-> ⊢ Et i a q * Xa i p * O3 a q p / Ta i + (∑ i_1 ∈ range KM, V3 i i_1 a * Xb i i_1 p) * O3 a q p * Ph i q / Tb i = … -/ ring
  let F a b := ∑ p ∈ range N1, ∑ q ∈ range N1, (Et i a p*Et i b q/Ta i+(∑ k ∈ range KM, V3 i k a*V3 i k b)/Tb i*Ph i p*Ph i q)*o4 a b p q
  have o1 (a b p q) : o4 a b p q = o4 a b q p := by simp only [o4, mul_comm]
  have o2 (a b p q) : o4 a b p q = o4 b a q p := by simp only [o4, mul_comm]
  have d : ip (bi (Et i)) (bi (Et i))/Ta i+(∑ k ∈ range KM, ip (bi fun a p => V3 i k a*Ph i p) (bi fun a p => V3 i k a*Ph i p))/Tb i = ∑ a ∈ range NF, Q5 i a := by
    trans ∑ a ∈ range NF, ∑ b ∈ range NF, F a b
    --> ⊢ … = ∑ a ∈ range NF, ∑ b ∈ range NF, F a b
    · simp only [bi_bi]; refine ha fun a => ha fun b => ha fun p => ha fun q => ?_
      --> a b p q : ℕ
      --> ⊢ Et i a p * Et i b q * o4 a b p q / Ta i + (∑ k ∈ range KM, V3 i k a * Ph i p * (V3 i k b * Ph i q) * o4 a b p q) / Tb i = (Et i a p * Et i b q / Ta i + (∑ k ∈ range KM, V3 i k a * V3 i k b) / Tb i * Ph i p * Ph i q) * o4 a b p q
      simp only [mul_mul_mul_comm _ (Ph i p), ← sum_mul]; /-> ⊢ … + (∑ i_1 ∈ range KM, V3 i i_1 a * V3 i i_1 b) * (Ph i p * Ph i q) * o4 a b p q / Tb i = … -/ ring
    --> ⊢ ∑ a ∈ range NF, ∑ b ∈ range NF, F a b = ∑ a ∈ range NF, Q5 i a
    rw [tri _ _ fun a b => by simp only [F]; rw [sum_comm]; sc; sc; rw [o2]; simp only [mul_comm (V3 i _ a)]; /-> a b : ℕ;  x✝² : x✝³ ∈ range N1;  x✝ : x✝¹ ∈ range N1  ⊢ (Et i a x✝¹ * Et i b x✝³ / Ta i + (∑ x ∈ range KM, V3 i x b * V3 i x a) / Tb i * Ph i x✝¹ * Ph i x✝³) * o4 b a x✝³ x✝¹ = (Et i b x✝³ * Et i a x✝¹ / Ta i + (∑ k ∈ range KM, V3 i k b * V3 i k a) / Tb i * Ph i x✝³ * Ph i x✝¹) * o4 b a x✝³ x✝¹ -/ ring]
    --> ⊢ ∑ i ∈ range NF, ∑ j ∈ range (i + 1), Wt i j * F i j = ∑ a ∈ range NF, Q5 i a
    sc a ha; unfold Q5; sc b hb; congr 1; split_ifs with e
    --> a : ℕ;  ha : a ∈ range NF;  b : ℕ;  hb : b ∈ range (a + 1);  e : Fm i a = 0 ∨ Fm i b = 0  ⊢ F a b = 0
    · rcases e with e|e <;> simp [F, Et, V3, e]
    --> a : ℕ;  ha : a ∈ range NF;  b : ℕ;  hb : b ∈ range (a + 1);  e : ¬(Fm i a = 0 ∨ Fm i b = 0)
    --> ⊢ F a b = Q4 i a b
    simp only [F, Q4]; rw [tri2, mul_sum]; sc p hp
    --> p : ℕ;  hp : p ∈ range N1  ⊢ (long)
    rw [skip fun e => by simp [Et, E3, Ph, e], mul_sum]; sc q hq
    --> q : ℕ;  hq : q ∈ range (p + 1)  ⊢ (long)
    rw [skip fun e => by simp [Et, E3, Ph, e], o1 a b q p]; simp only [o4, ff, s4]; ring
  simp only [sum_add_distrib, sum_sub_distrib, ← sum_div, ← mul_sum] at b ⊢
  --> b : ∑ x ∈ range KM, gam Ψ (bi fun a p => V3 i x a * Ph i p) (bb (E3 i x)) - ∑ x ∈ range KM, gam Ψ (bb (Xb i x)) (bb (E3 i x)) ≤ Tb i * ∑ i_1 ∈ range KM, … + (∑ x ∈ range KM, ip (bi fun a p => V3 i x a * Ph i p) (bi fun a p => V3 i x a * Ph i p) - 2 * ∑ i_1 ∈ range KM, … + ∑ x ∈ range KM, ip (bb (Xb i x)) (bb (Xb i x))) / (2 * Tb i)
  --> ⊢ … - (∑ x ∈ range KM, gam Ψ (bb (Xb i x)) (bb (E3 i x)) + Tb i * ∑ i_1 ∈ range KM, gam Ψ (bb (E3 i i_1)) (bb (E3 i i_1))) - Res i ≤ ∑ x ∈ range KM, … - ∑ x ∈ range KM, …
  rw [ip_comm (bb _) (bi _)] at a
  --> a : … ≤ … + (ip (bb (Xa i)) (bb (Xa i)) - 2 * ip (bi (Et i)) (bb (Xa i)) + ip (bi (Et i)) (bi (Et i))) / (2 * Ta i)
  rw [e, Res, ← c, ← d]; simp only [← ip_bb]; /-> ⊢ … - (ip (bi (Et i)) (bi (Et i)) / Ta i + (∑ k ∈ range KM, ip (bi fun a p => V3 i k a * Ph i p) (bi fun a p => V3 i k a * Ph i p)) / Tb i - 2 * (ip (bi (Et i)) (bb (Xa i)) / Ta i + (∑ k ∈ range KM, ip (bi fun a p => V3 i k a * Ph i p) (bb (Xb i k))) / Tb i) + ip (bb (Xa i)) (bb (Xa i)) / Ta i + (∑ x ∈ range KM, ip (bb (Xb i x)) (bb (Xb i x))) / Tb i) / 2 ≤ gam Ψ (bi (Et i)) (bb (Ph i)) - … -/ linear_combination a+b
end Mol
end
end

-- Module Core
def Core.Facts : Prop :=
  (∀ «a» : ℕ, «a» < (4 : ℕ) → (((0 : ℝ) < (Numerics.«Cnn» «a»)) ∧ (((0 : ℝ) < ((Numerics.«Lm» «a») - (Numerics.«Cw» «a»))) ∧ (((0 : ℝ) < (((2 : ℝ) * (Numerics.«Lm» «a»)) - (Numerics.«Cw» «a»))) ∧ ((∀ «n» : ℕ, «n» < (Numerics.«NC») → (((Numerics.«Cn» (Numerics.«Ci» «a» «n»)) = «a») ∧ ((Numerics.«Ci» «a» «n») < (Numerics.«N1»)))) ∧ (∀ «j» : ℕ, «j» < (Numerics.«NG») → ((Numerics.«Cn» (Numerics.«Ki» (Numerics.«Gj» «a» «j»))) = «a»))))))) ∧
  True
section
open QM Finset Real Numerics
open scoped RealInnerProductSpace
noncomputable section
namespace Mol
lemma px {i a} (h : Cn i = a) : Px i = CX a := by ext; /-> ⊢ Px i x✝ = CX a x✝ -/ rw [Px, h]
lemma G_add (a b A x) : G a A x*G b A x = G (a+b) A x := by simp only [G, ← exp_add]; congr 1; ring
lemma core (h : Core.Facts) {ψ} (S : St ψ) {a} (ha : a < 4) : Ce a+Lm a*gam (Fock.embed 16 ψ) (lc N1 (Cp a) g) (lc N1 (Cp a) g) ≤ ∑ j ∈ range NG, Kc (Gj a j)*PI' (fun _ x => ψ x^2) (kk (Gj a j)) := by
  obtain ⟨n0,l1,l2,ci,cj⟩ := h.1 a ha
  --> n0 : 0 < Cnn a;  l1 : 0 < Lm a - Cw a;  l2 : 0 < 2 * Lm a - Cw a
  --> ci : ∀ n < NC, Cn (Ci a n) = a ∧ Ci a n < N1;  cj : ∀ j < NG, Cn (Ki (Gj a j)) = a
  have e : lc N1 (Cp a) g = lc NC (Cu a) fun n => g (Ci a n) := by
    ext; simp only [lc, Cp, sum_mul]; rw [sum_comm]; sc n hn; /-> x✝ : Space;  n : ℕ;  hn : n ∈ range NC  ⊢ ∑ x ∈ range N1, (if Ci a n = x then Cu a n else 0) * g x x✝ = Cu a n * g (Ci a n) x✝ -/ simp [(ci n (mem_range.1 hn)).2]
  have hp : Trial (lc N1 (Cp a) g) := lc_trial gt
  generalize lc N1 (Cp a) g = φ at *
  --> φ : Space → ℝ;  e : φ = lc NC (Cu a) fun n => g (Ci a n);  hp : Trial φ
  --> ⊢ Ce a + Lm a * gam (Fock.embed 16 ψ) φ φ ≤ …
  have u : ip φ φ = 1 := by
    rw [e, bip.both _ _ _ _ (fun _ => gt _) fun _ => gt _]
    --> ⊢ ∑ i ∈ range NC, Cu a i * ∑ j ∈ range NC, Cu a j * ip (g (Ci a i)) (g (Ci a j)) = 1
    simp only [s2, Cu, div_mul_eq_mul_div, ← sum_div, ← mul_div_assoc]; rw [div_div, mul_self_sqrt n0.le]; /-> ⊢ (∑ i ∈ range NC, Cc a i * ∑ i_1 ∈ range NC, Cc a i_1 * S2 (Ci a i) (Ci a i_1)) / Cnn a = 1 -/ exact div_self n0.ne'
  let A := pt (CX a)
  have r0 (n) : 0 < Re a n := pp_pos ..
  have r (x) : φ x*φ x = lc NC2 (Rc a) (fun n => G (Re a n) A) x := by
    simp only [e, lc, NC2, Rc, Re, sum_mul_sum]
    --> ⊢ ∑ i ∈ range NC, ∑ j ∈ range NC, Cu a i * g (Ci a i) x * (Cu a j * g (Ci a j) x) = ∑ i ∈ range (NC * NC), Cu a (i / NC) * Cu a (i % NC) * G (Pp (Ci a (i / NC)) (Ci a (i % NC))) A x
    rw [sum_range_div_mod NC NC fun n m => Cu a n*Cu a m*G (Pp (Ci a n) (Ci a m)) A x]; sc n hn; sc m hm
    --> n : ℕ;  hn : n ∈ range NC;  m : ℕ;  hm : m ∈ range NC
    --> ⊢ Cu a n * g (Ci a n) x * (Cu a m * g (Ci a m) x) = Cu a n * Cu a m * G (Pp (Ci a n) (Ci a m)) A x
    rw [g, g, px (ci n (mem_range.1 hn)).1, px (ci m (mem_range.1 hm)).1, Pp, ← G_add]; /-> ⊢ Cu a n * G (Ex (Ci a n)) (pt (CX a)) x * (Cu a m * G (Ex (Ci a m)) (pt (CX a)) x) = Cu a n * Cu a m * (G (Ex (Ci a n)) A x * G (Ex (Ci a m)) A x) -/ ring
  have av {e : ℝ} (he : 0 < e) : wp (G e A) φ φ = Av a e := by
    simp only [wp, r]; rw [int_lc (G_trial he A).weight _ _ fun n => G_trial (r0 n) A]; /-> ⊢ ∑ i ∈ range NC2, Rc a i * ∫ (x : Space), G e A x * G (Re a i) A x = Av a e -/ simp [GG he (r0 _).le, Ov, Av]
  have j0 (j n) : 0 < Je a j n := by have := r0 n; have := ka_pos (Gj a j); have := ex_pos (Ki (Gj a j)); unfold Je; /-> this✝¹ : 0 < Re a n;  this✝ : 0 < Ka (Gj a j);  this : 0 < Ex (Ki (Gj a j))  ⊢ 0 < (Re a n * (Ka (Gj a j) + Ex (Ki (Gj a j)) / 4) + Ka (Gj a j) * Ex (Ki (Gj a j))) / (Re a n + Ka (Gj a j) + Ex (Ki (Gj a j)) / 4) -/ positivity
  have jt (j n) := G_trial (j0 j n) A
  --> jt : ∀ (j n : ℕ), Trial (G (Je a j n) A)
  let J j := lc NC2 (Jc a j) fun n => G (Je a j n) A
  have Jt (j) : Trial (J j) := lc_trial (jt j)
  have w0 := wp_lc NG (fun j => Kc (Gj a j)) (fun j => (Jt j).weight) hp hp
  --> w0 : wp (lc NG (fun j => Kc (Gj a j)) J) φ φ = ∑ i ∈ range NG, Kc (Gj a i) * wp (J i) φ φ
  have w : wp (lc NG (fun j => Kc (Gj a j)) J) φ φ = Cw a := by
    rw [w0]; /-> ⊢ ∑ i ∈ range NG, Kc (Gj a i) * wp (J i) φ φ = Cw a -/ simp only [J, wp_lc _ _ (fun n => (jt _ n).weight) hp hp, av (j0 _ _), Cw]
  have B := bwp (V := fun x => φ x*φ x) (by fun_prop)
  --> B : Bil (wp fun x => φ x * φ x)
  have v : wp (fun x => φ x*φ x) (lc NG (fun j => Kc (Gj a j)) J) (lc NG (fun j => Kc (Gj a j)) J) = Cj a := by
    rw [B.both _ _ _ _ Jt Jt]; simp only [J, B.both _ _ _ _ (jt _) (jt _), Cj, ← av (add_pos (j0 _ _) (j0 _ _))]
    --> ⊢ ∑ x ∈ range NG, Kc (Gj a x) * ∑ x_1 ∈ range NG, Kc (Gj a x_1) * ∑ i ∈ range NC2, Jc a x i * ∑ j ∈ range NC2, Jc a x_1 j * wp (fun x => φ x * φ x) (G (Je a x i) A) (G (Je a x_1 j) A) = ∑ x ∈ range NG, Kc (Gj a x) * ∑ x_1 ∈ range NG, Kc (Gj a x_1) * ∑ x_2 ∈ range NC2, Jc a x x_2 * ∑ x_3 ∈ range NC2, Jc a x_1 x_3 * wp (G (Je a x x_2 + Je a x_1 x_3) A) φ φ
    simp only [wp, G_add, mul_comm (φ _*φ _)]
  have := gem_end _ S.one hp (lc_trial (n := NG) (c := fun j => Kc (Gj a j)) Jt) u (Cq a) (Lm a) (by rwa [w]) (by rwa [w])
  rw [v] at this; conv_lhs at this => rw [w]
  --> this : Cw a - 2 * Lm a - 2 * ((Cj a - Cw a ^ 2) / (Lm a - Cw a)) - (Cq a - Cw a) ^ 2 / (2 * Lm a - Cw a) + Lm a * gam (Fock.embed 16 ψ) φ φ ≤ LB (Fock.embed 16 ψ) φ (L1 (Fock.embed 16 ψ) φ (lc NG (fun j => Kc (Gj a j)) J)) (wp (lc NG (fun j => Kc (Gj a j)) J) φ φ) (Cq a)
  refine this.trans ?_
  --> ⊢ LB (Fock.embed 16 ψ) φ (L1 (Fock.embed 16 ψ) φ (lc NG (fun j => Kc (Gj a j)) J)) (wp (lc NG (fun j => Kc (Gj a j)) J) φ φ) (Cq a) ≤ …
  rw [w0, L1_lc _ _ _ hp Jt]; simp only [LB, Cq, mul_sum, sum_mul, ← sum_sub_distrib]
  --> ⊢ ∑ x ∈ range NG, (2 * (Kc (Gj a x) * L1 (Fock.embed 16 ψ) φ (J x)) - 3 * (Kc (Gj a x) * wp (J x) φ φ) * La (Fock.embed 16 ψ) φ φ φ - 2 * ‖(Fock.create 0 φ) ((Fock.create 1 φ) (Fock.embed 16 ψ))‖ * (Kc (Gj a x) * Av a (Ex (Ki (Gj a x))) - Kc (Gj a x) * wp (J x) φ φ)) ≤ …
  refine sum_le_sum fun j hj => ?_
  --> j : ℕ;  hj : j ∈ range NG
  --> ⊢ 2 * (Kc (Gj a j) * L1 (Fock.embed 16 ψ) φ (J j)) - 3 * (Kc (Gj a j) * wp (J j) φ φ) * La (Fock.embed 16 ψ) φ φ φ - … * (Kc (Gj a j) * Av a (Ex (Ki (Gj a j))) - Kc (Gj a j) * wp (J j) φ φ) ≤ …
  have b0 := ex_pos (Ki (Gj a j))
  --> b0 : 0 < Ex (Ki (Gj a j))
  have a0 : 0 < 4*Ka (Gj a j)-Ex (Ki (Gj a j)) := by unfold Ka; /-> ⊢ 0 < 4 * (Ex (Ki (Gj a j)) / 4 + rexp (Kd (Gj a j))) - Ex (Ki (Gj a j)) -/ linarith [exp_pos (Kd (Gj a j))]
  have := gem_K S hp u b0 a0 A (Jt j) fun x => by
    --> x : Space  ⊢ wp (KK (Ka (Gj a j)) (Ex (Ki (Gj a j))) A x) φ φ = J j x
    simp only [wp, r]
    --> ⊢ ∫ (x_1 : Space), KK (Ka (Gj a j)) (Ex (Ki (Gj a j))) A x x_1 * lc NC2 (Rc a) (fun n => G (Re a n) A) x_1 = J j x
    rw [int_lc (Slow.of_bounded (Continuous.measurable (by unfold KK G; fun_prop)) 1 fun y => by
      --> y : Space  ⊢ |KK (Ka (Gj a j)) (Ex (Ki (Gj a j))) A x y| ≤ 1
      rw [abs_of_pos (KK_pos ..)]; exact mul_le_one₀ (G_le (ka_pos _).le _ _) (G_pos ..).le (G_le b0.le _ _)).weight _ _ fun n => G_trial (r0 n) A]
    --> ⊢ ∑ i ∈ range NC2, Rc a i * ∫ (x_1 : Space), … * G (Re a i) A x_1 = J j x
    simp only [KK_G b0 a0 (r0 _), J, lc, Jc, Je, mul_assoc]
  --> this : LB (Fock.embed 16 ψ) φ (L1 (Fock.embed 16 ψ) φ (J j)) (wp (J j) φ φ) (wp (G (Ex (Ki (Gj a j))) A) φ φ) ≤ PI' (fun x x_1 => ψ x_1 ^ 2) (KK (Ka (Gj a j)) (Ex (Ki (Gj a j))) A)
  rw [av b0, LB] at this; rw [kk, px (cj j (mem_range.1 hj))]
  --> this : 2 * L1 (Fock.embed 16 ψ) φ (J j) - 3 * wp (J j) φ φ * La (Fock.embed 16 ψ) φ φ φ - 2 * ‖(Fock.create 0 φ) ((Fock.create 1 φ) (Fock.embed 16 ψ))‖ * (Av a (Ex (Ki (Gj a j))) - wp (J j) φ φ) ≤ …
  --> ⊢ … ≤ Kc (Gj a j) * PI' (fun x x_1 => ψ x_1 ^ 2) (KK (Ka (Gj a j)) (Ex (Ki (Gj a j))) (pt (CX a)))
  linarith [mul_le_mul_of_nonneg_left this (kc_nn (Gj a j))]
end Mol
end
end

-- Module Many
def Many.Facts : Prop :=
  (Numerics.psd ((Numerics.«NF») + (Numerics.«MM» + (1 : ℕ))) fun «i» «j» : ℕ => (if («i» < (Numerics.«NF»)) then (if («j» < (Numerics.«NF»)) then (Numerics.«Cv» «i» «j») else (0 : ℝ)) else (if («j» < (Numerics.«NF»)) then ((2 : ℝ) * (Numerics.«Vm» («i» - (Numerics.«NF»)) … (the rest restates the numerics in Lean)
section
open QM Finset Real Numerics
open scoped RealInnerProductSpace
noncomputable section
namespace Mol
variable {ψ : Config 32 → ℝ}
def tr (Ψ : Fock) (M : ℕ → ℕ → ℝ) : ℝ := ∑ p ∈ range N1, ∑ q ∈ range N1, M p q*gam Ψ (g p) (g q)
lemma tr_add (Ψ) (A B : ℕ → ℕ → ℝ) : tr Ψ (fun p q => A p q+B p q) = tr Ψ A+tr Ψ B := by simp only [tr, add_mul, sum_add_distrib]
lemma tr_sub (Ψ) (A B : ℕ → ℕ → ℝ) : tr Ψ (fun p q => A p q-B p q) = tr Ψ A-tr Ψ B := by simp only [tr, sub_mul, sum_sub_distrib]
lemma tr_mul (Ψ) (c : ℝ) (B : ℕ → ℕ → ℝ) : tr Ψ (fun p q => c*B p q) = c*tr Ψ B := by simp only [tr, mul_sum, mul_assoc]
lemma tr_sum (Ψ n) (B : ℕ → ℕ → ℕ → ℝ) : tr Ψ (fun p q => ∑ k ∈ range n, B k p q) = ∑ k ∈ range n, tr Ψ (B k) := by simp only [tr, sum_mul]; /-> ⊢ ∑ x ∈ range N1, ∑ x_1 ∈ range N1, ∑ i ∈ range n, B i x x_1 * gam Ψ (g x) (g x_1) = ∑ k ∈ range n, ∑ p ∈ range N1, ∑ q ∈ range N1, B k p q * gam Ψ (g p) (g q) -/ exact sum_comm_cycle
lemma tr_o (Ψ) (c d : ℕ → ℝ) : tr Ψ (fun p q => c p*d q) = gam Ψ (bb c) (bb d) := by simp only [tr, bb, (bgam Ψ).both _ _ _ _ gt gt, mul_sum, mul_assoc]
def v0 (x : Space) : ℝ := -UU x-Ut x
@[fun_prop] lemma v0_w : Weight v0 := by unfold v0; fun_prop
lemma mite {r n f P} (p : Prop) [Decidable p] (h : Minorant r n f P) : Minorant r n (fun x => if p then f x else 0) fun r s k => if p then P r s k else 0 := by
  by_cases e : p <;> simp only [e, if_true, if_false]; exact h; intro _ _ _ _ _ _ _ _; simp
lemma refit (t : Tail.Facts) (h : Many.Facts) : ∀ᵐ x, v0 x+C0 ≤ lc NF Sv ff x-(∑ j ∈ range NJ, Kc j*kk j x x)/2-lc 10 NZ cl x := by
  obtain ⟨-,-,-,-,-,-,-,-,-,⟨m0,m1,m2⟩,-⟩ := t
  --> m0 : 0 < NMs;  m1 : Ms 0 = 0;  m2 : Ms NMs = 0
  obtain ⟨-,-,⟨-,n,c⟩,ch,-⟩ := h
  --> n : 10 ≤ NCe;  c : ∀ i < NL, Cn (Li i) < NCe
  --> ch : ∀ a < NCe, ∀ i < NMs, Cst a ≤ PR a (Ms i) (Ms (i + 1)) 0 + ∑ k ∈ range 7, min 0 (PR a (Ms i) (Ms (i + 1)) (k + 1))
  filter_upwards [ae_all_iff.2 fun a => volume.ae_ne (pt (CX a))] with x hx
  --> x : Space;  hx : ∀ (i : ℕ), x ≠ pt (CX i)
  have := sum_le_sum fun a (ha : a ∈ range NCe) => ((mite (a < 10) (minorant_soft (-NZ a) (exp (Mu a)))).add (.sum fun i _ => mite (Cn (Li i) = a) (minorant_gaussian (Lc i) (ex_pos (Li i)).le))).le (ch a (mem_range.1 ha)) m0 m1.ge (norm_sub_pos_iff.2 (hx a)) (by rw [m1]; positivity) (.inl m2)
  --> this : ∑ i ∈ range NCe, Cst i ≤ ∑ i ∈ range NCe, ((if i < 10 then -NZ i * softCoulomb (rexp (Mu i)) ‖x - pt (CX i)‖ else 0) + ∑ j ∈ range NL, if Cn (Li j) = i then Lc j * rexp (-Ex (Li j) * ‖x - pt (CX i)‖ ^ 2) else 0)
  have k : C0 ≤ -lc 10 NZ sf x+∑ i ∈ range NL, Lc i*g (Li i) x := this.trans_eq (by
    --> ⊢ ∑ i ∈ range NCe, ((if i < 10 then -NZ i * softCoulomb (rexp (Mu i)) ‖x - pt (CX i)‖ else 0) + ∑ j ∈ range NL, if Cn (Li j) = i then Lc j * rexp (-Ex (Li j) * ‖x - pt (CX i)‖ ^ 2) else 0) = -lc 10 NZ sf x + ∑ i ∈ range NL, Lc i * g (Li i) x
    rw [sum_add_distrib, sum_comm]; congr 1
    --> ⊢ (∑ x_1 ∈ range NCe, if x_1 < 10 then -NZ x_1 * softCoulomb (rexp (Mu x_1)) ‖x - pt (CX x_1)‖ else 0) = -lc 10 NZ sf x
    · rw [← sum_filter, lc, ← sum_neg_distrib]; refine sum_congr (by ext; simp; omega) fun a ha => ?_
      --> a : ℕ;  ha : a ∈ range 10  ⊢ -NZ a * softCoulomb (rexp (Mu a)) ‖x - pt (CX a)‖ = -(NZ a * sf a x)
      simp [sf, pt, CX, mem_range.1 ha]
    --> ⊢ (∑ y ∈ range NL, ∑ x_1 ∈ range NCe, if Cn (Li y) = x_1 then Lc y * rexp (-Ex (Li y) * ‖x - pt (CX x_1)‖ ^ 2) else 0) = ∑ i ∈ range NL, Lc i * g (Li i) x
    · sc i hi; rw [sum_ite_eq, if_pos (mem_range.2 (c i (mem_range.1 hi)))]; /-> i : ℕ;  hi : i ∈ range NL  ⊢ Lc i * rexp (-Ex (Li i) * ‖x - pt (CX (Cn (Li i)))‖ ^ 2) = Lc i * g (Li i) x -/ rfl)
  have e : ∑ i ∈ range NL, Lc i*g (Li i) x = lc NF Sv ff x+(-(∑ j ∈ range NJ, Kc j*kk j x x)/2+UU x) := by
    rw [NL, sum_range_add, sum_range_add, ← sum_neg_distrib, sum_div]
    --> ⊢ ∑ x_1 ∈ range NF, Lc x_1 * g (Li x_1) x + (∑ x_1 ∈ range NJ, Lc (NF + x_1) * g (Li (NF + x_1)) x + ∑ x_1 ∈ range NU, Lc (NF + (NJ + x_1)) * g (Li (NF + (NJ + x_1))) x) = lc NF Sv ff x + (∑ i ∈ range NJ, -(Kc i * kk i x x) / 2 + UU x)
    refine congrArg₂ _ ?_ (congrArg₂ _ ?_ ?_) <;> sc i hi <;> simp [Lc, Li, mem_range.1 hi, ff, kk, KK_self, g]; /-> i : ℕ;  hi : i ∈ range NJ  ⊢ -Kc i / 2 * G (Ex (Ki i)) (pt (Px (Ki i))) x = -(Kc i * G (Ex (Ki i)) (pt (Px (Ki i))) x) / 2 -/ ring
  have : Ut x = lc 10 NZ cl x-lc 10 NZ sf x := by simp only [Ut, lc, mul_sub, sum_sub_distrib]
  unfold v0; /-> ⊢ -UU x - Ut x + C0 ≤ lc NF Sv ff x - (∑ j ∈ range NJ, Kc j * kk j x x) / 2 - lc 10 NZ cl x -/ linarith
lemma srm (n m : ℕ) (f : ℕ → ℝ) : ∑ i ∈ range (n*m), f i = ∑ a ∈ range n, ∑ j ∈ range m, f (a*m+j) := by
  rw [← sum_range_div_mod]; simp only [Nat.div_add_mod']
lemma pairs_eq (F : Fin 32 → Fin 32 → ℝ) (s : ∀ i j, F i j = F j i) : ∑ i, ∑ j ∈ Iio i, F i j = (∑ i, ∑ j, F i j-∑ i, F i i)/2 := by
  have a : ∑ i, ∑ j ∈ Iio i, F i j = ∑ i, ∑ j ∈ Ioi i, F i j := by
    conv_rhs => enter [2,i,2,j]; rw [s]
    --> ⊢ ∑ i, ∑ j < i, F i j = ∑ i, ∑ j > i, F j i
    exact sum_comm' (by simp)
  have b (i) : ∑ j, F i j = F i i+(∑ j ∈ Ioi i, F i j+∑ j ∈ Iio i, F i j) := by
    rw [← sum_disjUnion (disjoint_Ioi_Iio i), Ioi_disjUnion_Iio, Fintype.sum_eq_add_sum_compl i]
  simp only [b, sum_add_distrib]; /-> ⊢ ∑ i, ∑ j < i, F i j = (∑ x, F x x + (∑ x, ∑ j > x, F x j + ∑ i, ∑ j < i, F i j) - ∑ x, F x x) / 2 -/ linarith
lemma pairs_le (F : Fin 32 → Fin 32 → ℝ) (s : ∀ i j, F i j = F j i) (p : ∀ i j, 0 ≤ F i j) : ∑ p ∈ ups, F p.1 p.2 ≤ ∑ i, ∑ j ∈ Iio i, F i j := by
  rw [sum_comm' (t' := univ) (s' := Ioi) (f := F) (by simp), ← sups]
  --> ⊢ ∑ i with spin 16 i = 0, ∑ j with spin 16 j = 1 ∧ j ≠ i, F i j ≤ ∑ y, ∑ x > y, F x y
  refine le_trans (sum_le_sum fun i hi => ?_) (sum_le_sum_of_subset_of_nonneg (subset_univ _) fun _ _ _ => sum_nonneg fun _ _ => p _ _)
  --> i : Fin 32;  hi : i ∈ {i | spin 16 i = 0}  ⊢ ∑ j with spin 16 j = 1 ∧ j ≠ i, F i j ≤ ∑ x > i, F x i
  simp only [s i]; refine sum_le_sum_of_subset_of_nonneg (fun j hj => ?_) fun _ _ _ => p _ _
  --> j : Fin 32;  hj : j ∈ {j | spin 16 j = 1 ∧ j ≠ i}  ⊢ j ∈ Ioi i
  simp [spin] at hi hj ⊢; /-> hi : ↑i < 16;  hj : 16 ≤ ↑j ∧ ¬j = i  ⊢ i < j -/ omega
lemma many (hc : Cell.Facts) (t : Tail.Facts) (hf : Feat.Facts) (hco : Core.Facts) (h : Many.Facts) (S : St ψ) :
    EMany+tr (Fock.embed 16 ψ) Mq+∑ i, ((∫ x, gradSqOf i ψ x)/2+∫ x, v0 (x i)*ψ x^2) ≤ (molecule 32 16 nuclei).energy ψ := by
  have ks (j i l) : Slow fun x : Config 32 => kk j (x i) (x l) := KK_slow (ka_pos j).le (ex_pos _).le _ _ _
  have w1 (i : Fin 32) : Weight fun x : Config 32 => v0 (x i) := v0_w.comp (.apply i)
  have w2 : Weight fun x => quad NF Cv fun a => sm (ff a) x := Slow.weight (by unfold quad; /-> ⊢ Slow fun x => ∑ i ∈ range NF, ∑ j ∈ range NF, (fun a => sm (ff a) x) i * Cv i j * (fun a => sm (ff a) x) j -/ fun_prop)
  have w3 := (sm_slow (lc_trial (n := NF) (c := Sv) ff_t)).weight
  --> w3 : Weight (sm (lc NF Sv ff))
  have w4 (j) := (Weight.sum ups fun p _ => (ks j p.1 p.2).weight).const_mul (Kc j)
  --> w4 : ∀ (j : ℕ), Weight fun x => Kc j * ∑ i ∈ ups, kk j (x i.1) (x i.2)
  have w5 (a) := Weight.sum (range NG) fun j _ => w4 (Gj a j)
  --> w5 : ∀ (a : ℕ), Weight fun x => ∑ i ∈ range NG, Kc (Gj a i) * ∑ i_1 ∈ ups, kk (Gj a i) (x i_1.1) (x i_1.2)
  have w6 := Weight.sum (range 4) fun a _ => w5 a
  --> w6 : Weight fun x => ∑ i ∈ range 4, ∑ i_1 ∈ range NG, Kc (Gj i i_1) * ∑ i_2 ∈ ups, kk (Gj i i_1) (x i_2.1) (x i_2.2)
  have w7 := Weight.sum univ fun i _ => w1 i
  --> w7 : Weight fun x => ∑ i, v0 (x i)
  have w8 := (w2.const_mul (1/2)).add (w3.const_mul (-1))
  --> w8 : Weight fun x => (1 / 2 * quad NF Cv fun a => sm (ff a) x) + -1 * sm (lc NF Sv ff) x
  have w9 := Weight.const (E := Config 32) (ENuc+32*C0)
  --> w9 : Weight fun x => ENuc + 32 * C0
  have M := S.mle ((w6.add w7).add (w8.add w9)) (Weight.molecule 16 nuclei) (by
    --> ⊢ ∀ᵐ (x : Config 32), ∑ i ∈ range 4, ∑ i_1 ∈ range NG, Kc (Gj i i_1) * ∑ i_2 ∈ ups, kk (Gj i i_1) (x i_2.1) (x i_2.2) + ∑ i, v0 (x i) + ((1 / 2 * quad NF Cv fun a => sm (ff a) x) + -1 * sm (lc NF Sv ff) x + (ENuc + 32 * C0)) ≤ (molecule 32 16 nuclei).potential x
    filter_upwards [ae_distinct, ae_all_iff.2 (ae_particle (N := 32) (refit t h))] with x d r
    --> x : Config 32;  d : ∀ (i j : Fin 32), i ≠ j → x i ≠ x j
    --> r : ∀ (i : Fin 32), v0 (x i) + C0 ≤ lc NF Sv ff (x i) - (∑ j ∈ range NJ, Kc j * kk j (x i) (x i)) / 2 - lc 10 NZ cl (x i)
    have a : ∑ j ∈ range NK, Kc j*∑ i, ∑ l ∈ Iio i, kk j (x i) (x l) ≤ ∑ i, ∑ l ∈ Iio i, 1/‖x i-x l‖ := by
      simp only [mul_sum]; rw [sum_comm]; refine sum_le_sum fun i _ => ?_
      --> i : Fin 32;  x✝ : i ∈ univ
      --> ⊢ ∑ x_1 ∈ range NK, ∑ i_1 < i, Kc x_1 * kk x_1 (x i) (x i_1) ≤ ∑ l < i, 1 / ‖x i - x l‖
      rw [sum_comm]; /-> ⊢ ∑ y < i, ∑ x_1 ∈ range NK, Kc x_1 * kk x_1 (x i) (x y) ≤ ∑ l < i, 1 / ‖x i - x l‖ -/ exact sum_le_sum fun l hl => kernel_le hc (norm_sub_pos_iff.2 (d i l (mem_Iio.1 hl).ne')) _
    rw [h.2.2.1.1, sum_range_add, srm] at a
    --> a : ∑ x_1 ∈ range NJ, Kc x_1 * ∑ i, ∑ l < i, kk x_1 (x i) (x l) + ∑ a ∈ range 4, ∑ j ∈ range NG, Kc (NJ + (a * NG + j)) * ∑ i, ∑ l < i, kk (NJ + (a * NG + j)) (x i) (x l) ≤ ∑ i, ∑ l < i, 1 / ‖x i - x l‖
    have b := sum_le_sum (s := range 4) fun a _ => sum_le_sum (s := range NG) fun j _ => mul_le_mul_of_nonneg_left (pairs_le (fun i l => kk (Gj a j) (x i) (x l)) (fun _ _ => KK_symm ..) fun _ _ => (KK_pos ..).le) (kc_nn (Gj a j))
    --> b : ∑ i ∈ range 4, ∑ i_1 ∈ range NG, Kc (Gj i i_1) * ∑ p ∈ ups, kk (Gj i i_1) (x p.1) (x p.2) ≤ ∑ i ∈ range 4, ∑ i_1 ∈ range NG, Kc (Gj i i_1) * ∑ i_2, ∑ j < i_2, kk (Gj i i_1) (x i_2) (x j)
    have c : ∑ j ∈ range NJ, Kc j*∑ i, ∑ l ∈ Iio i, kk j (x i) (x l) = (∑ j ∈ range NJ, Kc j*∑ i, ∑ l, kk j (x i) (x l)-∑ i, ∑ j ∈ range NJ, Kc j*kk j (x i) (x i))/2 := by
      rw [sum_comm (s := univ), ← sum_sub_distrib, sum_div]; sc j hj; rw [pairs_eq (fun i l => kk j (x i) (x l)) fun _ _ => KK_symm .., ← mul_sum]; /-> j : ℕ;  hj : j ∈ range NJ  ⊢ Kc j * ((∑ i, ∑ j_1, kk j (x i) (x j_1) - ∑ i, kk j (x i) (x i)) / 2) = (Kc j * ∑ i, ∑ l, kk j (x i) (x l) - Kc j * ∑ i, kk j (x i) (x i)) / 2 -/ ring
    have r := sum_le_sum (s := univ) fun i _ => r i
    --> r : ∑ i, (v0 (x i) + C0) ≤ ∑ i, (… - lc 10 NZ cl (x i))
    simp only [sum_add_distrib, sum_sub_distrib, ← sum_div, sum_const, card_univ, Fintype.card_fin, nsmul_eq_mul] at r
    --> r : ∑ x_1, v0 (x x_1) + ↑32 * C0 ≤ ∑ x_1, lc NF Sv ff (x x_1) - (∑ i, ∑ j ∈ range NJ, Kc j * kk j (x i) (x i)) / 2 - ∑ x_1, lc 10 NZ cl (x x_1)
    have f := feat hf x
    --> f : (quad NF Cv fun a => sm (ff a) x) ≤ ∑ j ∈ range NJ, Kc j * ∑ i, ∑ l, kk j (x i) (x l)
    simp only [molecule, coulomb, vnuc, enuc, sum_sub_distrib, sm, Gj] at f b ⊢; push_cast at r; linarith)
  --> M : mean (fun x => ∑ i ∈ range 4, ∑ i_1 ∈ range NG, Kc (Gj i i_1) * ∑ i_2 ∈ ups, kk (Gj i i_1) (x i_2.1) (x i_2.2) + ∑ i, v0 (x i) + ((1 / 2 * quad NF Cv fun a => sm (ff a) x) + -1 * sm (lc NF Sv ff) x + (ENuc + 32 * C0))) ψ ≤ mean (molecule 32 16 nuclei).potential ψ
  rw [S.madd (w6.add w7) (w8.add w9), S.madd w6 w7, S.madd w8 w9, S.madd (w2.const_mul _) (w3.const_mul _), S.msum _ w1, S.msum _ w5] at M
  --> M : ∑ i ∈ range 4, mean (fun x => …) ψ + ∑ i, mean (fun x => v0 (x i)) ψ + (mean (fun x => 1 / 2 * quad NF Cv fun a => sm (ff a) x) ψ + mean (fun x => -1 * sm (lc NF Sv ff) x) ψ + mean (fun x => ENuc + 32 * C0) ψ) ≤ …
  simp only [S.msum _ fun j => w4 (Gj _ j), mmul, S.msum ups fun p => (ks _ p.1 p.2).weight] at M
  --> M : ∑ x ∈ range 4, ∑ x_1 ∈ range NG, Kc (Gj x x_1) * ∑ i ∈ ups, mean (fun x_2 => kk (Gj x x_1) (x_2 i.1) (x_2 i.2)) ψ + ∑ i, mean (fun x => v0 (x i)) ψ + (1 / 2 * mean (fun x => quad NF Cv fun a => sm (ff a) x) ψ + -1 * mean (sm (lc NF Sv ff)) ψ + mean (fun x => ENuc + 32 * C0) ψ) ≤ …
  have C := sum_le_sum fun a (ha : a ∈ range 4) => core hco S (mem_range.1 ha)
  --> C : ∑ i ∈ range 4, (Ce i + Lm i * gam (Fock.embed 16 ψ) (lc N1 (Cp i) g) (lc N1 (Cp i) g)) ≤ ∑ i ∈ range 4, ∑ j ∈ range NG, Kc (Gj i j) * PI' (fun x x_1 => ψ x_1 ^ 2) (kk (Gj i j))
  have B := gbound S (E := fun k => bb (Em k)) (P := fun k => bb (Ph (k/KM))) ff_t (fun _ => bb_t _) (fun _ => bb_t _) h.1 h.2.1
  have R := sum_le_sum (s := range NO) fun i _ => resid S.one i
  rw [← sum_range_div_mod] at R
  have ev : Vm MM = Sv := by ext; /-> x✝ : ℕ  ⊢ Vm MM x✝ = Sv x✝ -/ simp [Vm]
  have ek (k) (hk : k ∈ range MM) : Vm k = V3 (k/KM) (k%KM) := by ext; /-> ⊢ Vm k x✝ = V3 (k / KM) (k % KM) x✝ -/ simp [Vm, mem_range.1 hk]
  rw [ev, sum_congr rfl fun k hk => by rw [ek k hk]] at B
  generalize Fock.embed 16 ψ = Ψ at *
  --> Ψ : Fock;  C : ∑ i ∈ range 4, (Ce i + Lm i * gam Ψ (lc N1 (Cp i) g) (lc N1 (Cp i) g)) ≤ …
  --> R : ∑ i ∈ range NO, (gam Ψ (bb (Xa i)) (bb (Ph i)) - Ta i * gam Ψ (bb (Ph i)) (bb (Ph i)) - ∑ k ∈ range KM, (gam Ψ (bb (Xb i k)) (bb (E3 i k)) + Tb i * gam Ψ (bb (E3 i k)) (bb (E3 i k))) - Res i) ≤ ∑ p ∈ range (NO * KM), (gam Ψ (fun x => lc NF (V3 (p / KM) (p % KM)) ff x * bb (E3 (p / KM) (p % KM)) x) (bb (Ph (p / KM))) - gam Ψ (fun x => lc NF (V3 (p / KM) (p % KM)) ff x * bb (Ph (p / KM)) x) (bb (E3 (p / KM) (p % KM))))
  --> ⊢ EMany + tr Ψ Mq + … ≤ (molecule 32 16 nuclei).energy ψ
  have y (c : ℕ → ℝ) (d : ℕ → ℕ → ℝ) (u) : ∑ l ∈ range MM, c l*gam Ψ (bb u) (bb (d l)) = gam Ψ (bb u) (bb fun q => ∑ l ∈ range MM, c l*d l q) := by
    rw [← (bgam Ψ).right _ _ (fun _ => bb_t _) (bb_t _)]; congr 1; ext; /-> x✝ : Space  ⊢ lc MM c (fun x => bb (d x)) x✝ = bb (fun q => ∑ l ∈ range MM, c l * d l q) x✝ -/ exact (sum_sw ..).symm
  simp only [y] at B
  have sp (i j) : ip (bb (Ph i)) (bb (Ph j)) = Sp i j := ip_bb ..
  have qe (k l) : Qm k l*ip (bb (Em k)) (bb (Em l)) = Qe k l := by rw [ip_bb]; /-> ⊢ Qm k l * ∑ p ∈ range N1, Em k p * ∑ q ∈ range N1, Em l q * S2 p q = Qe k l -/ rfl
  simp only [sp, qe, ← Y1.eq_1, ← Y2.eq_1] at B
  have T : Mq = fun p q => ∑ a ∈ range 4, Lm a*(Cp a p*Cp a q)+∑ i ∈ range NO, (Xa i p*Ph i q-Ta i*(Ph i p*Ph i q)-∑ k ∈ range KM, (Xb i k p*E3 i k q+Tb i*(E3 i k p*E3 i k q)))+∑ k ∈ range MM, (0.5*(Em k p*Y2 k q)-0.5*(Ph (k/KM) p*Y1 k q)-Sp (k/KM) (k/KM)*(Em k p*Em k q)) := by
    ext p q; unfold Mq; /-> p q : ℕ  ⊢ ((… + ∑ i ∈ range NO, if Bm i q = 0 then 0 else … - …) + ∑ k ∈ range MM, if Bm (k / KM) p = 0 then 0 else … - …) = ∑ a ∈ range 4, Lm a * (Cp a p * Cp a q) + ∑ i ∈ range NO, (Xa i p * Ph i q - Ta i * (Ph i p * Ph i q) - ∑ k ∈ range KM, (Xb i k p * E3 i k q + Tb i * (E3 i k p * E3 i k q))) + ∑ k ∈ range MM, (0.5 * (Em k p * Y2 k q) - 0.5 * (Ph (k / KM) p * Y1 k q) - Sp (k / KM) (k / KM) * (Em k p * Em k q)) -/ refine congrArg₂ _ (congrArg₂ _ rfl ?_) ?_ <;> sc <;> exact skip fun e => by simp [Em, E3, Ph, e]
  rw [T, energy_eq (Weight.molecule 16 nuclei) S.t.trial]
  simp only [tr_add, tr_sub, tr_sum, tr_mul, tr_o]
  have em (k) : E3 (k/KM) (k%KM) = Em k := rfl
  have ms (i) : (molecule 32 16 nuclei).mass i = 1 := rfl
  simp only [em, ms, ← MM.eq_1, EMany, mean, PI', integral_const_mul, S.n, mul_one, sum_add_distrib, sum_sub_distrib, ← mul_sum, ← bb.eq_1] at M C B R ⊢
  --> M : ((∑ x ∈ range 4, ∑ x_1 ∈ range NG, Kc (Gj x x_1) * ∑ i ∈ ups, ∫ (x_2 : Fin 32 → Space), kk (Gj x x_1) (x_2 i.1) (x_2 i.2) * ψ x_2 ^ 2) + ∑ i, ∫ (x : Fin 32 → Space), v0 (x i) * ψ x ^ 2) + (((1 / 2 * ∫ (x : Fin 32 → Space), (quad NF Cv fun a => sm (ff a) x) * ψ x ^ 2) + -1 * ∫ (x : Fin 32 → Space), sm (lc NF Sv ff) x * ψ x ^ 2) + (ENuc + 32 * C0)) ≤ ∫ (x : Fin 32 → Space), (molecule 32 16 nuclei).potential x * ψ x ^ 2
  --> C : ∑ x ∈ range 4, Ce x + ∑ x ∈ range 4, Lm x * gam Ψ (bb (Cp x)) (bb (Cp x)) ≤ ∑ x ∈ range 4, ∑ x_1 ∈ range NG, Kc (Gj x x_1) * ∑ x_2 ∈ ups, ∫ (x_3 : Config 32), kk (Gj x x_1) (x_3 x_2.1) (x_3 x_2.2) * ψ x_3 ^ 2
  --> ⊢ (long)
  linarith
end Mol
end
end

-- Module One
def One.Facts : Prop :=
  (((((Numerics.«Eps» + Numerics.«Al1») + Numerics.«Al2») + ((2 : ℝ) * Numerics.«HT»)) ≤ (1 : ℝ)) ∧ ((((((Numerics.«De0» + ((Numerics.«Al1» + Numerics.«Al2») * Numerics.«Kap»)) + Numerics.«Del») + ((2 : ℝ) * Numerics.«HS»)) + Numerics.«Rho») ≤ (0 : ℝ)) ∧ (((Numerics.«N1») ≤ … (the rest restates the numerics in Lean)
section
open QM Finset Real Numerics
open scoped RealInnerProductSpace
noncomputable section
namespace Mol
variable {f : Fn}
def Ag (j : ℕ) (x : Space) : ℝ := 1*TG (Ex j) (pt (Px j)) x+Kap*g j x
lemma tg_t (j) : Trial (TG (Ex j) (pt (Px j))) := TG_trial (ex_pos j) _
@[fun_prop] lemma Ag_t (j) : Trial (Ag j) := ((tg_t j).const_mul _).add ((gt j).const_mul _)
lemma ag0 (j) (hf : Trial f) : ip (Ag j) f = ip (TG (Ex j) (pt (Px j))) f+Kap*ip (g j) f := by
  unfold Ag; /-> ⊢ ip (fun x => 1 * TG (Ex j) (pt (Px j)) x + Kap * g j x) f = ip (TG (Ex j) (pt (Px j))) f + Kap * ip (g j) f -/ rw [bip.two _ _ (tg_t j) (gt j) hf, one_mul]
lemma ag (j) (hf : Trial f) : ip (Ag j) f = AA (g j) f := by rw [ag0 j hf, ← T_G (ex_pos j) hf]; /-> ⊢ TT (G (Ex j) (pt (Px j))) f + Kap * ip (g j) f = AA (g j) f -/ rfl
def Ug (j : ℕ) (x : Space) : ℝ := UU x*g j x
@[fun_prop] lemma Ug_t (j) : Trial (Ug j) := by unfold Ug; /-> ⊢ Trial fun x => UU x * g j x -/ fun_prop
lemma ug (j f) : ip (Ug j) f = wp UU (g j) f := by simp only [ip, wp, Ug, mul_assoc]
lemma bU : Bil (wp UU) := bwp UU_t.weight
lemma uy (p q) : wp UU (g p) (g q) = Uy p q := by
  have this (p q) : ∑ a ∈ range NU, Uc a*S3 p q (Ui a) = wp UU (g p) (g q) := by
    rw [UU, wp_lc _ _ (fun _ => (gt _).weight) (gt p) (gt q)]; /-> ⊢ ∑ a ∈ range NU, Uc a * S3 p q (Ui a) = ∑ i ∈ range NU, Uc i * wp (g (Ui i)) (g p) (g q) -/ simp only [← s3, wp, mul_comm]
  rw [Uy, U2, this, mm (f := fun p q => wp UU (g p) (g q)) fun _ _ => bU.symm ..]
lemma ua (p j) : ip (Ug p) (Ag j) = Ua p j := by
  rw [ug, UU, wp_lc _ _ (fun _ => (gt _).weight) (gt p) (Ag_t j)]; simp only [Ua]; sc a ha; congr 1
  --> a : ℕ;  ha : a ∈ range NU
  --> ⊢ wp (g (Ui a)) (g p) (Ag j) = Pk p (Ui a) * Ov (Pp p (Ui a)) (Ex j) (D3 p (Ui a) j) * (Kin (Pp p (Ui a)) (Ex j) (D3 p (Ui a) j) + Kap)
  have : wp (g (Ui a)) (g p) (Ag j) = Pk p (Ui a)*ip (G (Pp p (Ui a)) (pt (Pc p (Ui a)))) (Ag j) := by
    simp only [wp, ip, ← integral_const_mul, ← mul_assoc, ← gg]; congr 1; ext; /-> x✝ : Space  ⊢ g (Ui a) x✝ * g p x✝ * Ag j x✝ = g p x✝ * g (Ui a) x✝ * Ag j x✝ -/ ring
  rw [this, ip_comm, ag0 _ (G_trial (pp_pos ..) _), ip_comm, G_TG (pp_pos ..) (ex_pos j), ip_comm]
  --> ⊢ Pk p (Ui a) * (Ov (Pp p (Ui a)) (Ex j) (‖pt (Pc p (Ui a)) - pt (Px j)‖ ^ 2) * Kin (Pp p (Ui a)) (Ex j) (‖pt (Pc p (Ui a)) - pt (Px j)‖ ^ 2) + Kap * ip (G (Pp p (Ui a)) (pt (Pc p (Ui a)))) (g j)) = …
  simp only [ip, g]; rw [GG (pp_pos ..) (ex_pos j).le, n3, D3]; ring
lemma aa (c d) : ip (Ag c) (Ag d) = S2 c d*(Kin2 (Ex c) (Ex d) (Dd c d)+Kap*Kin (Ex c) (Ex d) (Dd c d))+Kap*A2 c d := by
  have : ip (g c) (TG (Ex d) (pt (Px d))) = S2 c d*Kin (Ex c) (Ex d) (Dd c d) := by erw [G_TG (ex_pos c) (ex_pos d), n3]; /-> ⊢ Ov (Ex c) (Ex d) (N3 (Px c 0 - Px d 0) (Px c 1 - Px d 1) (Px c 2 - Px d 2)) * Kin (Ex c) (Ex d) (N3 (Px c 0 - Px d 0) (Px c 1 - Px d 1) (Px c 2 - Px d 2)) = S2 c d * Kin (Ex c) (Ex d) (Dd c d) -/ rfl
  rw [ip_comm, ag0 _ (Ag_t _), ip_comm, ag0 _ (tg_t _), this, ip_comm (g d), ag _ (gt _), a2, TG_TG (ex_pos c) (ex_pos d), n3]
  --> ⊢ Ov (Ex c) (Ex d) (N3 (Px c 0 - Px d 0) (Px c 1 - Px d 1) (Px c 2 - Px d 2)) * Kin2 (Ex c) (Ex d) (N3 (Px c 0 - Px d 0) (Px c 1 - Px d 1) (Px c 2 - Px d 2)) + Kap * (S2 c d * Kin (Ex c) (Ex d) (Dd c d)) + Kap * A2 c d = …
  simp only [S2, Ov, Pk, Pp, Dd]; ring
def wt (a b : ℕ) (x : Space) : ℝ := if Us a b = 0 then |Uw a b| else Uw a b*G (Pp (Ui a) (Ui b)) (pt (Pc (Ui a) (Ui b))) x
lemma wt_s (a b) : Slow (wt a b) := (Slow.const _).ite ((G_trial (pp_pos ..) _).slow.const_mul _)
def WW : Fn := lc NU (fun _ => 1) fun a => lc (a+1) (fun _ => 1) (wt a)
@[fun_prop] lemma WW_s : Slow WW := by have := wt_s; unfold WW lc; /-> this : ∀ (a b : ℕ), Slow (wt a b)  ⊢ Slow fun x => ∑ i ∈ range NU, (fun x => 1) i * (fun a x => ∑ i ∈ range (a + 1), (fun x => 1) i * wt a i x) i x -/ fun_prop
def dW (x : Space) : ℝ := WW x-UU x*UU x
lemma dW_nn (x) : 0 ≤ dW x := by
  simp only [dW, sub_nonneg, WW, UU, lc, one_mul, sum_mul_sum]; rw [tri _ _ fun _ _ => mul_comm ..]
  --> ⊢ ∑ i ∈ range NU, ∑ j ∈ range (i + 1), Wt i j * (Uc i * g (Ui i) x * (Uc j * g (Ui j) x)) ≤ ∑ x_1 ∈ range NU, ∑ x_2 ∈ range (x_1 + 1), wt x_1 x_2 x
  refine sum_le_sum fun a _ => sum_le_sum fun b _ => ?_
  --> a : ℕ;  x✝¹ : a ∈ range NU;  b : ℕ;  x✝ : b ∈ range (a + 1)
  --> ⊢ Wt a b * (Uc a * g (Ui a) x * (Uc b * g (Ui b) x)) ≤ wt a b x
  rw [mul_mul_mul_comm, gg, ← mul_assoc, ← mul_assoc, ← Uw, wt]; split_ifs
  --> h✝ : Us a b = 0  ⊢ Uw a b * G (Pp (Ui a) (Ui b)) (pt (Pc (Ui a) (Ui b))) x ≤ |Uw a b|
  · exact (mul_le_mul_of_nonneg_right (le_abs_self _) (G_pos ..).le).trans (mul_le_of_le_one_right (abs_nonneg _) (G_le (pp_pos ..).le ..))
  --> h✝ : ¬Us a b = 0
  --> ⊢ Uw a b * G (Pp (Ui a) (Ui b)) (pt (Pc (Ui a) (Ui b))) x ≤ Uw a b * G (Pp (Ui a) (Ui b)) (pt (Pc (Ui a) (Ui b))) x
  · rfl
lemma u4 (h : One.Facts) (p q) : U4 p q = wp WW (g p) (g q) := by
  rw [WW, wp_lc _ _ (fun _ => Slow.weight (by have := wt_s; unfold lc; fun_prop)) (gt p) (gt q)]
  --> ⊢ U4 p q = ∑ i ∈ range NU, 1 * wp (lc (i + 1) (fun x => 1) (wt i)) (g p) (g q)
  simp only [wp_lc _ _ (fun _ => (wt_s _ _).weight) (gt p) (gt q), one_mul, U4, EU, mul_sum, sum_mul, ← sum_add_distrib]
  sc a ha; sc b hb
  --> a : ℕ;  ha : a ∈ range NU;  b : ℕ;  hb : b ∈ range (a + 1)  ⊢ (long)
  rw [mm (f := fun c d => P32 (PI/(Ec (Ucc c)+Ec (Ucc d)+Pp p q))) fun c d => by rw [add_comm (Ec _)], mm (f := fun c d => -((Ec (Ucc c)+Ec (Ucc d))*Pp p q/(Ec (Ucc c)+Ec (Ucc d)+Pp p q))) fun c d => by rw [add_comm (Ec _)]]
  --> ⊢ (Pk p q * if Us a b = 0 then 0 else Uw a b * (P32 (PI / (Ec (Ucc (Ucl a)) + Ec (Ucc (Ucl b)) + Pp p q)) * rexp (-((Ec (Ucc (Ucl a)) + Ec (Ucc (Ucl b))) * Pp p q / (Ec (Ucc (Ucl a)) + Ec (Ucc (Ucl b)) + Pp p q)) * D4 (Ui a) (Ui b) p q))) + (if Us a b = 0 then |Uw a b| else 0) * S2 p q = wp (wt a b) (g p) (g q)
  simp only [mem_range] at ha hb
  --> ha : a < NU;  hb : b < a + 1
  rw [← h.1.2.2.2 a ha, ← h.1.2.2.2 b (by omega)]
  --> ⊢ (Pk p q * if Us a b = 0 then 0 else Uw a b * (P32 (PI / (Ec (Cl (Ui a)) + Ec (Cl (Ui b)) + Pp p q)) * rexp (-((Ec (Cl (Ui a)) + Ec (Cl (Ui b))) * Pp p q / (Ec (Cl (Ui a)) + Ec (Cl (Ui b)) + Pp p q)) * D4 (Ui a) (Ui b) p q))) + … = wp (wt a b) (g p) (g q)
  by_cases e : Us a b = 0
  --> e : Us a b = 0
  · simp [wp, wt, e, integral_const_mul, ← s2, ip]
  --> e : ¬Us a b = 0
  · simp only [wp_g, wt, e, if_false, mul_assoc, integral_const_mul, zero_mul, add_zero]; rw [GG (pp_pos ..) (pp_pos ..).le, n3]; /-> ⊢ Pk p q * (Uw a b * …) = Pk p q * (Uw a b * Ov (Pp (Ui a) (Ui b)) (Pp p q) (N3 (Pc (Ui a) (Ui b) 0 - Pc p q 0) (Pc (Ui a) (Ui b) 1 - Pc p q 1) (Pc (Ui a) (Ui b) 2 - Pc p q 2))) -/ rfl
def DD (j : ℕ) : Fn := if j < N1 then g j else if j-N1 < N1 then Ug (j-N1) else Ag (j-N1-N1)
def DE (j : ℕ) : Fn := if j < N1 then fun _ => 0 else if j-N1 < N1 then g (j-N1) else fun _ => 0
lemma DD_t (j) : Trial (DD j) := by unfold DD; /-> ⊢ Trial (if j < N1 then g j else if j - N1 < N1 then Ug (j - N1) else Ag (j - N1 - N1)) -/ split_ifs <;> fun_prop
lemma DE_t (j) : Trial (DE j) := by unfold DE; /-> ⊢ Trial (if j < N1 then fun x => 0 else if j - N1 < N1 then g (j - N1) else fun x => 0) -/ split_ifs <;> fun_prop
lemma bW : Bil (wp dW) := bwp (by unfold dW; /-> ⊢ Weight fun x => WW x - UU x * UU x -/ fun_prop)
lemma gd (h : One.Facts) (i j) : Gd i j = ip (DD i) (DD j)+wp dW (DE i) (DE j) := by
  have z (f) : wp dW (fun _ => 0) f = 0 ∧ wp dW f (fun _ => 0) = 0 := by simp [wp]
  --> z : ∀ (f : Space → ℝ), wp dW (fun x => 0) f = 0 ∧ (wp dW f fun x => 0) = 0
  simp only [Gd, DD, DE]; split_ifs <;> try simp only [(z _).1, (z _).2, add_zero]
  --> h✝¹ : i < N1;  h✝ : j < N1  ⊢ S2 i j = ip (g i) (g j)
  · rw [s2]
  --> h✝² : i < N1;  h✝¹ : ¬j < N1;  h✝ : j - N1 < N1  ⊢ Uy i (j - N1) = ip (g i) (Ug (j - N1))
  · rw [ip_comm, ug, bU.symm, uy]
  --> h✝² : i < N1;  h✝¹ : ¬j < N1;  h✝ : ¬j - N1 < N1  ⊢ A2 (j - N1 - N1) i = ip (g i) (Ag (j - N1 - N1))
  · rw [ip_comm, ag _ (gt _), a2]
  --> h✝² : ¬i < N1;  h✝¹ : i - N1 < N1;  h✝ : j < N1  ⊢ Uy j (i - N1) = ip (Ug (i - N1)) (g j)
  · rw [ug, bU.symm, uy]
  --> h✝³ : ¬i < N1;  h✝² : i - N1 < N1;  h✝¹ : ¬j < N1;  h✝ : j - N1 < N1
  --> ⊢ U5 (max (i - N1) (j - N1)) (min (i - N1) (j - N1)) = ip (Ug (i - N1)) (Ug (j - N1)) + wp dW (g (i - N1)) (g (j - N1))
  · rw [U5, u4 h, mm (f := fun p q => wp WW (g p) (g q)) fun _ _ => (bwp WW_s.weight).symm ..]
    --> ⊢ wp WW (g (i - N1)) (g (j - N1)) = ip (Ug (i - N1)) (Ug (j - N1)) + wp dW (g (i - N1)) (g (j - N1))
    simp only [wp, ip, dW]; rw [← integral_add (by fun_prop) (by fun_prop)]; congr 1; ext; simp only [Ug]; /-> x✝ : Space  ⊢ WW x✝ * (g (i - N1) x✝ * g (j - N1) x✝) = UU x✝ * g (i - N1) x✝ * (UU x✝ * g (j - N1) x✝) + (WW x✝ - UU x✝ * UU x✝) * (g (i - N1) x✝ * g (j - N1) x✝) -/ ring
  --> h✝³ : ¬i < N1;  h✝² : i - N1 < N1;  h✝¹ : ¬j < N1;  h✝ : ¬j - N1 < N1
  --> ⊢ Ua (i - N1) (j - N1 - N1) = ip (Ug (i - N1)) (Ag (j - N1 - N1))
  · rw [ua]
  --> h✝² : ¬i < N1;  h✝¹ : ¬i - N1 < N1;  h✝ : j < N1  ⊢ A2 (i - N1 - N1) j = ip (Ag (i - N1 - N1)) (g j)
  · rw [ag _ (gt _), a2]
  --> h✝³ : ¬i < N1;  h✝² : ¬i - N1 < N1;  h✝¹ : ¬j < N1;  h✝ : j - N1 < N1
  --> ⊢ Ua (j - N1) (i - N1 - N1) = ip (Ag (i - N1 - N1)) (Ug (j - N1))
  · rw [ip_comm, ua]
  --> h✝³ : ¬i < N1;  h✝² : ¬i - N1 < N1;  h✝¹ : ¬j < N1;  h✝ : ¬j - N1 < N1
  --> ⊢ S2 (i - N1 - N1) (j - N1 - N1) * (Kin2 (Ex (i - N1 - N1)) (Ex (j - N1 - N1)) (Dd (i - N1 - N1) (j - N1 - N1)) + Kap * Kin (Ex (i - N1 - N1)) (Ex (j - N1 - N1)) (Dd (i - N1 - N1) (j - N1 - N1))) + Kap * A2 (i - N1 - N1) (j - N1 - N1) = ip (Ag (i - N1 - N1)) (Ag (j - N1 - N1))
  · rw [aa]
lemma qtri {A : ℕ → ℕ → ℝ} (s : ∀ i j, A i j = A j i) (k n) (R : ℕ → ℕ → ℝ) (y) : quad k (fun i l => ∑ j ∈ range n, R i j*∑ m ∈ range (j+1), R l m*(Wt j m*A j m)) y = quad n A fun j => ∑ i ∈ range k, y i*R i j := by
  symm; rw [quad, tri _ _ fun i j => by rw [s]; ring, quad_sum]; sc j hj
  --> j : ℕ;  hj : j ∈ range n
  --> ⊢ ∑ j_1 ∈ range (j + 1), Wt j j_1 * ((∑ i ∈ range k, y i * R i j) * A j j_1 * ∑ i ∈ range k, y i * R i j_1) = quad k (fun i l => …) y
  simp only [mul_sum (range (j+1))]; rw [quad_sum]; sc
  --> x✝ : x✝¹ ∈ range (j + 1)
  --> ⊢ Wt j x✝¹ * ((∑ i ∈ range k, y i * R i j) * A j x✝¹ * ∑ i ∈ range k, y i * R i x✝¹) = quad k (fun i l => R i j * (R l x✝¹ * (Wt j x✝¹ * A j x✝¹))) y
  rw [quad_outer]; simp only [mul_comm _ (y _), ← mul_assoc, ← sum_mul]; /-> ⊢ (Wt j x✝¹ * ∑ i ∈ range k, y i * R i j) * A j x✝¹ * ∑ i ∈ range k, y i * R i x✝¹ = ((∑ x ∈ range k, y x * R x j) * ∑ i ∈ range k, y i * R i x✝¹) * Wt j x✝¹ * A j x✝¹ -/ ring
lemma lclc (k n y) (R : ℕ → ℕ → ℝ) (F) : lc k y (fun i => lc n (R i) F) = lc n (fun j => ∑ i ∈ range k, y i*R i j) F := by ext; exact (sum_sw ..).symm
def ll (i : ℕ) : Fn := if i < K1 then lc N2 (Wc i) Ag else bb (L2 (i-K1))
lemma ll_t (i) : Trial (ll i) := by unfold ll; /-> ⊢ Trial (if i < K1 then lc N2 (Wc i) Ag else bb (L2 (i - K1))) -/ split_ifs <;> fun_prop
def ML (f h : Fn) : ℝ := ∑ l ∈ range KT, ip (ll l) f*ip (ll l) h
def MB (f h : Fn) : ℝ := ∑ p ∈ range N1, (∑ q ∈ range N1, ip (g q) f*My q p)*ip (g p) h
lemma bML : Bil ML := ⟨fun f h => by simp only [ML, mul_comm], fun n c f h a b => by simp only [ML, bip.right _ _ a (ll_t _), sum_sw]⟩
lemma bMB : Bil MB := ⟨fun f h => by simp only [MB, sum_mul]; rw [sum_comm]; sc; sc; unfold My; ring, fun n c f h a b => by simp only [MB, bip.right _ _ a (gt _), sum_sw]⟩
lemma MB_q (f) : MB f f = quad N1 My fun p => ip (g p) f := by simp only [MB, quad, sum_mul]; /-> ⊢ ∑ x ∈ range N1, ∑ i ∈ range N1, ip (g i) f * My i x * ip (g x) f = ∑ x ∈ range N1, ∑ x_1 ∈ range N1, ip (g x) f * My x x_1 * ip (g x_1) f -/ exact sum_comm
def H0 (f h : Fn) : ℝ := TT f h+(-Rho)*ip f h+(-1)*wp UU f h
lemma bH0 : Bil H0 := (bT.add bip _).add bU _
def HH (f h : Fn) : ℝ := H0 f h+1*ML f h+1*MB f h
lemma bH : Bil HH := (bH0.add bML 1).add bMB 1
lemma HH_ge (t : Tail.Facts) (h : One.Facts) (hf : Trial f) : Al2*AA f f+Del*ip f f+2*wp Ut f f ≤ HH f f := by
  have a := tail t hf
  --> a : wp UU f f ≤ De0 * ip f f + Eps * TT f f + Al1 * AA f f + ∑ i ∈ range K1, AA (ww i) f ^ 2
  have b := quad_nonneg h.2.1 fun p => ip (g p) f
  --> b : 0 ≤ quad N1 (fun p q => My p q + ∑ i ∈ range K2, L2 i p * L2 i q) fun p => ip (g p) f
  rw [quad_add, quad_sum, ← MB_q] at b; simp only [quad_outer] at b
  --> b : 0 ≤ MB f f + ∑ x ∈ range K2, (∑ i ∈ range N1, L2 x i * ip (g i) f) * ∑ i ∈ range N1, L2 x i * ip (g i) f
  have c : ML f f = ∑ i ∈ range K1, AA (ww i) f^2+∑ i ∈ range K2, (∑ p ∈ range N1, L2 i p*ip (g p) f)*∑ p ∈ range N1, L2 i p*ip (g p) f := by
    rw [ML, KT, sum_range_add]; /-> ⊢ ∑ x ∈ range K1, ip (ll x) f * ip (ll x) f + ∑ x ∈ range K2, ip (ll (K1 + x)) f * ip (ll (K1 + x)) f = … -/ congr 1 <;> sc i hi <;> simp [ll, mem_range.1 hi, bb, ww, bip.left _ _ _ _ gt hf, bip.left _ _ _ _ Ag_t hf, bA.left _ _ _ _ gt hf, ag _ hf, sq]
  rw [AA.eq_1 f] at a ⊢; unfold HH H0
  --> a : wp UU f f ≤ De0 * ip f f + Eps * TT f f + Al1 * (TT f f + Kap * ip f f) + ∑ i ∈ range K1, AA (ww i) f ^ 2
  --> ⊢ Al2 * (TT f f + Kap * ip f f) + Del * ip f f + 2 * wp Ut f f ≤ TT f f + -Rho * ip f f + -1 * wp UU f f + 1 * ML f f + 1 * MB f f
  linarith [Ut_le t hf, mul_le_mul_of_nonneg_right h.1.1 (T_nn f), mul_le_mul_of_nonneg_right h.1.2.1 (ip_nn f)]
lemma lu (i l) : ip (ll l) (bb (Uu i)) = Lu i l := by
  rw [bb, bip.right _ _ gt (ll_t l), Lu]; sc; congr 1; unfold ll Lx; split_ifs
  --> x✝ : x✝¹ ∈ range N1;  h✝ : l < K1  ⊢ ip (lc N2 (Wc l) Ag) (g x✝¹) = ∑ j ∈ range N2, Wc l j * A2 j x✝¹
  · simp only [bip.left _ _ _ _ Ag_t (gt _), ag _ (gt _), a2]
  --> x✝ : x✝¹ ∈ range N1;  h✝ : ¬l < K1
  --> ⊢ ip (bb (L2 (l - K1))) (g x✝¹) = ∑ q ∈ range N1, L2 (l - K1) q * S2 q x✝¹
  · simp only [bb, bip.left _ _ _ _ gt (gt _), s2]
lemma be (i p) : ip (g p) (bb (Uu i)) = Be i p := by simp only [bb, bip.right _ _ gt (gt p), s2, Be]
lemma dec (h : One.Facts) (hf : Trial f) (i) : ip (ll i) f = HH (bb (Uu i)) f+Al2*AA (lc N2 (Ww i) g) f+ip (lc ND (Rr i) DD) f := by
  have l (i) : ip (ll i) f = ∑ p ∈ range N1, Lb i p*ip (g p) f+∑ j ∈ range N2, Lq i j*AA (g j) f := by
    unfold ll Lb Lq; /-> ⊢ ip (if i < K1 then lc N2 (Wc i) Ag else bb (L2 (i - K1))) f = ∑ p ∈ range N1, (if i < K1 then 0 else L2 (i - K1) p) * ip (g p) f + ∑ j ∈ range N2, (if i < K1 then Wc i j else 0) * AA (g j) f -/ split_ifs <;> simp [bb, bip.left _ _ _ _ gt hf, bip.left _ _ _ _ Ag_t hf, ag _ hf]
  have m : ML (bb (Uu i)) f = ∑ j ∈ range N2, (∑ l ∈ range K1, Lu i l*Wc l j)*AA (g j) f+∑ p ∈ range N1, (∑ l ∈ range K2, Lu i (K1+l)*L2 l p)*ip (g p) f := by
    simp only [ML, lu, l, sum_sw, KT, sum_range_add]; /-> ⊢ ∑ l ∈ range K1, Lu i l * (∑ p ∈ range N1, Lb l p * ip (g p) f + ∑ j ∈ range N2, Lq l j * AA (g j) f) + ∑ x ∈ range K2, Lu i (K1 + x) * (∑ p ∈ range N1, Lb (K1 + x) p * ip (g p) f + ∑ j ∈ range N2, Lq (K1 + x) j * AA (g j) f) = ∑ i_1 ∈ range K1, Lu i i_1 * ∑ j ∈ range N2, Wc i_1 j * AA (g j) f + ∑ i_1 ∈ range K2, Lu i (K1 + i_1) * ∑ j ∈ range N1, L2 i_1 j * ip (g j) f -/ congr 1 <;> sc l hl <;> simp [Lb, Lq, mem_range.1 hl]
  have n : MB (bb (Uu i)) f = ∑ p ∈ range N1, Mb i p*ip (g p) f := by simp only [MB, be, Mb]
  have r : ip (lc ND (Rr i) DD) f = ∑ p ∈ range N1, (Lb i p-∑ l ∈ range K2, Lu i (K1+l)*L2 l p+(Kap+Rho)*Uu i p-Mb i p)*ip (g p) f+(∑ p ∈ range N1, Uu i p*wp UU (g p) f+∑ j ∈ range N2, (Lq i j-∑ l ∈ range K1, Lu i l*Wc l j-Al2*Ww i j-if j < N1 then Uu i j else 0)*AA (g j) f) := by
    rw [bip.left _ _ _ _ DD_t hf, ND, sum_range_add, sum_range_add]
    --> ⊢ ∑ x ∈ range N1, Rr i x * ip (DD x) f + (∑ x ∈ range N1, Rr i (N1 + x) * ip (DD (N1 + x)) f + ∑ x ∈ range N2, Rr i (N1 + (N1 + x)) * ip (DD (N1 + (N1 + x))) f) = …
    refine congrArg₂ _ ?_ (congrArg₂ _ ?_ ?_) <;> sc p hp <;> simp [Rr, DD, mem_range.1 hp, ug, ag _ hf]
  have s : ∑ j ∈ range N2, (if j < N1 then Uu i j else 0)*AA (g j) f = AA (bb (Uu i)) f := by
    rw [bb, bA.left _ _ _ _ gt hf]; simp only [ite_mul, zero_mul, ← sum_filter]
    --> ⊢ ∑ a ∈ range N2 with a < N1, Uu i a * AA (g a) f = ∑ a ∈ range N1, Uu i a * AA (g a) f
    exact sum_congr (by have := h.1.2.2.1; ext; simp; omega) fun _ _ => rfl
  rw [AA.eq_1 (bb _)] at s
  --> s : ∑ j ∈ range N2, (if j < N1 then Uu i j else 0) * AA (g j) f = TT (bb (Uu i)) f + Kap * ip (bb (Uu i)) f
  rw [l, HH, m, n, r, H0]
  simp only [sub_mul, add_mul, sum_add_distrib, sum_sub_distrib, s, mul_assoc, ← mul_sum, bb, bA.left _ _ _ _ gt hf, bU.left _ _ _ _ gt hf, bip.left _ _ _ _ gt hf]; ring
lemma hq (p q) : H0 (g p) (g q)+(-2)*wp Ut (g p) (g q) = Hq p q := by
  have this (a) : wp (fun x => cl a x-sf a x) (g p) (g q) = S2 p q*(Soft (√(Pp p q)) (DN p q a)-Soft (√(Pp p q*exp (Mu a)^2/(Pp p q+exp (Mu a)^2))) (DN p q a)) := by
    trans wp (cl a) (g p) (g q)-wp (sf a) (g p) (g q)
    --> ⊢ wp (fun x => cl a x - sf a x) (g p) (g q) = wp (cl a) (g p) (g q) - wp (sf a) (g p) (g q)
    · simp only [wp, sub_mul]; /-> ⊢ ∫ (x : Space), cl a x * (g p x * g q x) - sf a x * (g p x * g q x) = (∫ (x : Space), cl a x * (g p x * g q x)) - ∫ (x : Space), sf a x * (g p x * g q x) -/ exact integral_sub (by fun_prop) (by fun_prop)
    --> ⊢ wp (cl a) (g p) (g q) - wp (sf a) (g p) (g q) = …
    rw [v2, wp_g]; simp only [sf]; rw [G_soft (pp_pos ..) (exp_pos _).le, n3, S2, DN, PI]; ring
  rw [Ut, wp_lc _ _ (fun _ => by fun_prop) (gt p) (gt q)]; simp only [this, H0, t2, s2, uy, Hq]; ring
lemma one (t : Tail.Facts) (h : One.Facts) (hf : Trial f) : wp Ut f f ≤ H0 f f+MB f f := by
  let y i := ip (ll i) f
  have ut (i) := bb_t (Uu i)
  --> ut : ∀ (i : ℕ), Trial (bb (Uu i))
  have wt (i) : Trial (lc N2 (Ww i) g) := lc_trial gt
  have rt (i) : Trial (lc ND (Rr i) DD) := lc_trial DD_t
  have bt := bwp Ut_w
  --> bt : Bil (wp Ut)
  have p := quad_nonneg h.2.2.1 y
  --> p : 0 ≤ quad KT (fun i l => (if i = l then 1 else 0) + (∑ p ∈ range N1, Uu i p * Hu l p + ∑ m ∈ range KT, Lu i m * Lu l m + ∑ p ∈ range N1, Mb i p * Be l p) - 2 * Lu l i - Al2 * ∑ j ∈ range N2, Ww i j * Wg l j - 1 / Del * ∑ j ∈ range ND, Rr i j * Rg l j) y
  rw [quad_sub, quad_sub, quad_sub, quad_add, quad_diagonal, quad_mul, quad_mul, quad_mul] at p
  --> p : 0 ≤ ∑ i ∈ range KT, 1 * y i ^ 2 + quad KT (fun i l => … + ∑ p ∈ range N1, Mb i p * Be l p) y - 2 * quad KT (fun i l => Lu l i) y - Al2 * quad KT (fun i l => ∑ j ∈ range N2, Ww i j * Wg l j) y - 1 / Del * quad KT (fun i l => ∑ j ∈ range ND, Rr i j * Rg l j) y
  simp only [Wg, Rg, Aw, Gw] at p
  --> p : 0 ≤ … - Al2 * quad KT (fun i l => ∑ j ∈ range N2, Ww i j * ∑ l_1 ∈ range (j + 1), Ww l l_1 * (Wt j l_1 * A2 j l_1)) y - 1 / Del * quad KT (fun i l => ∑ j ∈ range ND, Rr i j * ∑ l_1 ∈ range (j + 1), Rr l l_1 * (Wt j l_1 * Gd j l_1)) y
  rw [qtri (A := A2) (fun i j => by rw [← a2, ← a2, bA.symm]), qtri (A := Gd) (fun i j => by rw [gd h, gd h, ip_comm, bW.symm])] at p
  --> p : 0 ≤ (… - Al2 * quad N2 A2 fun j => ∑ i ∈ range KT, y i * Ww i j) - 1 / Del * quad ND Gd fun j => ∑ i ∈ range KT, y i * Rr i j
  have e1 (i l) : ∑ p ∈ range N1, Uu i p*Hu l p+∑ m ∈ range KT, Lu i m*Lu l m+∑ p ∈ range N1, Mb i p*Be l p = HH (bb (Uu i)) (bb (Uu l))+(-2)*wp Ut (bb (Uu i)) (bb (Uu l)) := by
    have := (bH0.add bt (-2)).both N1 N1 (Uu i) (Uu l) gt gt
    --> this : H0 (lc N1 (Uu i) g) (lc N1 (Uu l) g) + -2 * wp Ut (lc N1 (Uu i) g) (lc N1 (Uu l) g) = ∑ i_1 ∈ range N1, Uu i i_1 * ∑ j ∈ range N1, Uu l j * (H0 (g i_1) (g j) + -2 * wp Ut (g i_1) (g j))
    simp only [hq, ← bb.eq_1] at this; simp only [HH, ML, MB, lu, be, Hu, Mb]; linarith
  have e2 := (bH.add bt (-2)).qd KT y ut ut
  --> e2 : HH (lc KT y fun i => bb (Uu i)) (lc KT y fun i => bb (Uu i)) + -2 * wp Ut (lc KT y fun i => bb (Uu i)) (lc KT y fun i => bb (Uu i)) = quad KT (fun i j => HH (bb (Uu i)) (bb (Uu j)) + -2 * wp Ut (bb (Uu i)) (bb (Uu j))) y
  have e3 := bip.qd KT y ll_t ut
  --> e3 : ip (lc KT y ll) (lc KT y fun i => bb (Uu i)) = quad KT (fun i j => ip (ll i) (bb (Uu j))) y
  simp only [← e1] at e2; simp only [lu] at e3
  --> e2 : … = quad KT (fun i j => ∑ p ∈ range N1, Uu i p * Hu j p + ∑ m ∈ range KT, Lu i m * Lu j m + ∑ p ∈ range N1, Mb i p * Be j p) y
  --> e3 : ip (lc KT y ll) (lc KT y fun i => bb (Uu i)) = quad KT (fun i j => Lu j i) y
  have e4 (c) : quad N2 A2 c = AA (lc N2 c g) (lc N2 c g) := by simp only [bA.qd _ _ gt gt, a2]
  have e5 (c) : ip (lc ND c DD) (lc ND c DD) ≤ quad ND Gd c := by
    rw [funext₂ (gd h), quad_add, ← bip.qd _ _ DD_t DD_t, ← bW.qd _ _ DE_t DE_t]
    --> ⊢ ip (lc ND c DD) (lc ND c DD) ≤ ip (lc ND c DD) (lc ND c DD) + wp dW (lc ND c DE) (lc ND c DE)
    exact le_add_of_nonneg_right (integral_nonneg fun x => mul_nonneg (dW_nn x) (mul_self_nonneg _))
  have d0 : 0 < Del := exp_pos _
  have e6 := div_le_div_of_nonneg_right (e5 fun j => ∑ i ∈ range KT, y i*Rr i j) d0.le
  --> e6 : ip (lc ND (fun j => ∑ i ∈ range KT, y i * Rr i j) DD) (lc ND (fun j => ∑ i ∈ range KT, y i * Rr i j) DD) / Del ≤ (quad ND Gd fun j => ∑ i ∈ range KT, y i * Rr i j) / Del
  rw [← lclc] at e6; rw [← e2, ← e3, e4, ← lclc] at p
  --> p : 0 ≤ ∑ i ∈ range KT, 1 * y i ^ 2 + (HH (lc KT y fun i => bb (Uu i)) (lc KT y fun i => bb (Uu i)) + -2 * wp Ut (lc KT y fun i => bb (Uu i)) (lc KT y fun i => bb (Uu i))) - 2 * ip (lc KT y ll) (lc KT y fun i => bb (Uu i)) - Al2 * AA (lc KT y fun i => lc N2 (Ww i) g) (lc KT y fun i => lc N2 (Ww i) g) - …
  --> e6 : ip (lc KT y fun i => lc ND (Rr i) DD) (lc KT y fun i => lc ND (Rr i) DD) / Del ≤ …
  have D {v : Fn} (hv : Trial v) : ip (lc KT y ll) v = HH (lc KT y fun i => bb (Uu i)) v+Al2*AA (lc KT y fun i => lc N2 (Ww i) g) v+ip (lc KT y fun i => lc ND (Rr i) DD) v := by
    rw [bip.left _ _ _ _ ll_t hv, bH.left _ _ _ _ ut hv, bA.left _ _ _ _ wt hv, bip.left _ _ _ _ rt hv, mul_sum, ← sum_add_distrib, ← sum_add_distrib]; sc; rw [dec h hv]; /-> x✝¹ : ℕ;  x✝ : x✝¹ ∈ range KT  ⊢ y x✝¹ * (HH (bb (Uu x✝¹)) v + Al2 * AA (lc N2 (Ww x✝¹) g) v + ip (lc ND (Rr x✝¹) DD) v) = y x✝¹ * HH (bb (Uu x✝¹)) v + Al2 * (y x✝¹ * AA (lc N2 (Ww x✝¹) g) v) + y x✝¹ * ip (lc ND (Rr x✝¹) DD) v -/ ring
  have y1 : ip (lc KT y ll) f = ML f f := bip.left _ _ _ _ ll_t hf
  have y2 : ∑ i ∈ range KT, 1*y i^2 = ML f f := by simp only [one_mul, sq, ML, y]
  have tu := lc_trial (n := KT) (c := y) ut
  --> tu : Trial (lc KT y fun i => bb (Uu i))
  have tw := lc_trial (n := KT) (c := y) wt
  --> tw : Trial (lc KT y fun i => lc N2 (Ww i) g)
  have tr := lc_trial (n := KT) (c := y) rt
  --> tr : Trial (lc KT y fun i => lc ND (Rr i) DD)
  generalize (lc KT y fun i => bb (Uu i)) = u at *
  --> u : Space → ℝ
  --> p : 0 ≤ ∑ i ∈ range KT, 1 * y i ^ 2 + (HH u u + -2 * wp Ut u u) - 2 * ip (lc KT y ll) u - … - …
  --> e2 : HH u u + -2 * wp Ut u u = …;  e3 : ip (lc KT y ll) u = quad KT (fun i j => Lu j i) y
  --> D : ∀ {v : Space → ℝ}, Trial v → ip (lc KT y ll) v = HH u v + … + …;  tu : Trial u
  generalize (lc KT y fun i => lc N2 (Ww i) g) = w at *
  --> w : Space → ℝ;  tw : Trial w;  p : 0 ≤ … - Al2 * AA w w - …
  --> D : ∀ {v : Space → ℝ}, Trial v → ip (lc KT y ll) v = HH u v + Al2 * AA w v + …
  generalize (lc KT y fun i => lc ND (Rr i) DD) = r at *
  --> r : Space → ℝ;  e6 : ip r r / Del ≤ (quad ND Gd fun j => ∑ i ∈ range KT, y i * Rr i j) / Del
  --> tr : Trial r;  D : ∀ {v : Space → ℝ}, Trial v → ip (lc KT y ll) v = HH u v + Al2 * AA w v + ip r v
  have tg : Trial fun x => f x-u x := by fun_prop
  have a := HH_ge t h tg
  --> a : (((Al2 * AA (fun x => f x - u x) fun x => f x - u x) + Del * ip (fun x => f x - u x) fun x => f x - u x) + 2 * wp Ut (fun x => f x - u x) fun x => f x - u x) ≤ HH (fun x => f x - u x) fun x => f x - u x
  have b := mul_le_mul_of_nonneg_left (bA.cs (fun f _ => add_nonneg (T_nn f) (mul_nonneg (exp_pos _).le (ip_nn f))) one_pos tw tg) (show 0 ≤ Al2 from (exp_pos _).le)
  --> b : Al2 * (2 * AA w fun x => f x - u x) ≤ Al2 * (AA w w / 1 + 1 * AA (fun x => f x - u x) fun x => f x - u x)
  have c := bip.cs (fun f _ => ip_nn f) d0 tr tg
  --> c : (2 * ip r fun x => f x - u x) ≤ ip r r / Del + Del * ip (fun x => f x - u x) fun x => f x - u x
  have d := D tg
  --> d : (ip (lc KT y ll) fun x => f x - u x) = ((HH u fun x => f x - u x) + Al2 * AA w fun x => f x - u x) + ip r fun x => f x - u x
  have e := Ut_nn (f := fun x => 1*f x+(-2)*u x) (by fun_prop)
  --> e : 0 ≤ wp Ut (fun x => 1 * f x + -2 * u x) fun x => 1 * f x + -2 * u x
  rw [bt.sq _ _ hf tu] at e
  --> e : 0 ≤ 1 ^ 2 * wp Ut f f + 2 * 1 * -2 * wp Ut f u + (-2) ^ 2 * wp Ut u u
  rw [bt.subsq hf tu, bH.subsq hf tu, HH.eq_1 f f] at a
  --> a : … + 2 * (wp Ut f f - 2 * wp Ut f u + wp Ut u u) ≤ H0 f f + 1 * ML f f + 1 * MB f f - 2 * HH f u + HH u u
  rw [ip_comm, bip.sub hf tu (lc_trial ll_t), bH.symm, bH.sub hf tu tu, ip_comm f, ip_comm u] at d
  --> d : ip (lc KT y ll) f - ip (lc KT y ll) u = (HH f u - HH u u + Al2 * AA w fun x => f x - u x) + ip r fun x => f x - u x
  rw [one_div_mul_eq_div] at p
  --> p : 0 ≤ … - (quad ND Gd …) / Del
  linarith
lemma lower (hc : Cell.Facts) (t : Tail.Facts) (hf : Feat.Facts) (hco : Core.Facts) (hm : Many.Facts) (h : One.Facts) : ELow ≤ quantity := by
  refine (regular_molecule 32 16 nuclei).le_groundEnergy_iff_states.2 fun ψ ⟨a,b,c,d⟩ => ?_
  --> ψ : (Fin 32 → Space) → ℝ;  x✝ : (molecule 32 16 nuclei).IsState ψ;  a : ContDiff ℝ (↑⊤) ψ
  --> b : HasCompactSupport ψ;  c : (molecule 32 16 nuclei).Allowed ψ
  --> d : ∫ (x : Fin 32 → Space), ψ x ^ 2 = 1  ⊢ ELow ≤ (molecule 32 16 nuclei).energy ψ
  have S : St ψ := ⟨⟨a,b⟩,c,d⟩
  have L (s) := lift_spin (up := 16) (t := range N1) (M := Mz) (e := Rho) s (by norm_num) S.t v0_w (fun p _ => (gt p).rapid) fun u hu => by
    --> s : ℕ;  u : Space → ℝ;  hu : Test u
    --> ⊢ Rho * ∫ (y : Space), u y ^ 2 ≤ form₁ v0 u u + ∑ a ∈ range N1, ∑ b ∈ range N1, Mz a b * ((∫ (y : Space), g a y * u y) * ∫ (y : Space), g b y * u y)
    have a := one t h hu.trial
    --> a : wp Ut u u ≤ H0 u u + MB u u
    have b : wp v0 u u = -wp UU u u-wp Ut u u := by
      simp only [wp, v0, sub_mul]; rw [integral_sub (by fun_prop) (by fun_prop)]; /-> ⊢ (∫ (a : Space), -UU a * (u a * u a)) - ∫ (a : Space), Ut a * (u a * u a) = (-∫ (x : Space), UU x * (u x * u x)) - ∫ (x : Space), Ut x * (u x * u x) -/ simp only [neg_mul, integral_neg]
    have c : MB u u = ∑ p ∈ range N1, ∑ q ∈ range N1, Mz p q*(ip (g p) u*ip (g q) u) := by
      rw [MB_q, quad, tri2]; symm; rw [tri2]; sc; sc; unfold My; /-> x✝² : x✝³ ∈ range N1;  x✝ : x✝¹ ∈ range (x✝³ + 1)  ⊢ Wt x✝³ x✝¹ * ((Mz x✝³ x✝¹ * (ip (g x✝³) u * ip (g x✝¹) u) + Mz x✝¹ x✝³ * (ip (g x✝¹) u * ip (g x✝³) u)) / 2) = Wt x✝³ x✝¹ * ((ip (g x✝³) u * ((Mz x✝³ x✝¹ + Mz x✝¹ x✝³) / 2) * ip (g x✝¹) u + ip (g x✝¹) u * ((Mz x✝¹ x✝³ + Mz x✝³ x✝¹) / 2) * ip (g x✝³) u) / 2) -/ ring
    rw [form_eq' v0_w hu.trial hu.trial]; simp only [H0, ip, sq] at *; /-> a : wp Ut u u ≤ (TT u u + -Rho * ∫ (x : Space), u x * u x) + -1 * wp UU u u + MB u u;  c : MB u u = ∑ p ∈ range N1, ∑ q ∈ range N1, Mz p q * ((∫ (x : Space), g p x * u x) * ∫ (x : Space), g q x * u x);  d : ∫ (x : Fin 32 → Space), ψ x * ψ x = 1  ⊢ Rho * ∫ (y : Space), u y * u y ≤ TT u u + wp v0 u u + … -/ linarith
  --> L : ∀ (s : ℕ), (↑(spinCount 32 16 s) * Rho * ∫ (x : Config 32), ψ x ^ 2) - ∑ a ∈ range N1, ∑ b ∈ range N1, Mz a b * spinRdm₁ 16 ψ s (g a) (g b) ≤ ∑ i with spin 16 i = s, ((∫ (x : Config 32), gradSqOf i ψ x) / 2 + ∫ (x : Config 32), v0 (x i) * ψ x ^ 2)
  have A := add_spins (L 0) (L 1)
  --> A : (↑(spinCount 32 16 0) * Rho * ∫ (x : Config 32), ψ x ^ 2) - ∑ a ∈ range N1, ∑ b ∈ range N1, Mz a b * spinRdm₁ 16 ψ 0 (g a) (g b) + ((↑(spinCount 32 16 1) * Rho * ∫ (x : Config 32), ψ x ^ 2) - ∑ a ∈ range N1, ∑ b ∈ range N1, Mz a b * spinRdm₁ 16 ψ 1 (g a) (g b)) ≤ ∑ i, ((∫ (x : Config 32), gradSqOf i ψ x) / 2 + ∫ (x : Config 32), v0 (x i) * ψ x ^ 2)
  have B : tr (Fock.embed 16 ψ) Mz = tr (Fock.embed 16 ψ) Mq+∑ i ∈ range NZe, gam (Fock.embed 16 ψ) (bb (Ze i)) (bb (Ze i)) := by
    unfold Mz; /-> ⊢ (tr (Fock.embed 16 ψ) fun p q => Mq p q + ∑ i ∈ range NZe, Ze i p * Ze i q) = … -/ simp only [tr_add, tr_sum, tr_o]
  have C := sum_le_sum (s := range NZe) fun i _ => gam_le S.one (bb_t (Ze i))
  --> C : ∑ i ∈ range NZe, gam (Fock.embed 16 ψ) (bb (Ze i)) (bb (Ze i)) ≤ ∑ i ∈ range NZe, 2 * ip (bb (Ze i)) (bb (Ze i))
  simp only [← mul_sum, ip_bb] at C
  --> C : … ≤ 2 * ∑ i ∈ range NZe, ∑ p ∈ range N1, Ze i p * ∑ q ∈ range N1, Ze i q * S2 p q
  rw [tr.eq_1 _ Mz] at B
  --> B : ∑ p ∈ range N1, ∑ q ∈ range N1, Mz p q * gam (Fock.embed 16 ψ) (g p) (g q) = …
  conv_lhs at B => simp only [gam, sum_range_succ, sum_range_zero, zero_add, mul_add, sum_add_distrib, Fock.inner_destroy₁ _ S.p S.t.rapid (gt _).rapid (gt _).rapid]
  --> B : ∑ x ∈ range N1, ∑ x_1 ∈ range N1, Mz x x_1 * spinRdm₁ 16 ψ 0 (g x) (g x_1) + ∑ x ∈ range N1, ∑ x_1 ∈ range N1, Mz x x_1 * spinRdm₁ 16 ψ 1 (g x) (g x_1) = …
  rw [d, show spinCount 32 16 0 = 16 from rfl, show spinCount 32 16 1 = 16 from rfl] at A
  --> A : ↑16 * Rho * 1 - … + (↑16 * Rho * 1 - …) ≤ …
  push_cast at A; unfold ELow; /-> A : 16 * Rho * 1 - … + (16 * Rho * 1 - …) ≤ …  ⊢ EMany + 32 * Rho - 2 * ∑ i ∈ range NZe, ∑ p ∈ range N1, Ze i p * ∑ q ∈ range N1, Ze i q * S2 p q ≤ (molecule 32 16 nuclei).energy ψ -/ linarith [many hc t hf hco hm S]
end Mol
end
end

-- Module Upper
def Upper.Facts : Prop :=
  (∀ «i» : ℕ, «i» < (16 : ℕ) → ((0 : ℝ) < (Numerics.«HW» «i» «i»))) ∧
  True
section
open QM Finset Real Numerics
open scoped RealInnerProductSpace
noncomputable section
namespace Mol
lemma h2 (i j k l) : ∫ y, ∫ z, (g i*g j) y*(g k*g l) z/‖y-z‖ = H2 i j k l := by
  simp only [Pi.mul_apply, gg, mul_mul_mul_comm (Pk i j), mul_div_assoc (Pk i j*Pk k l), integral_const_mul]
  --> ⊢ Pk i j * Pk k l * ∫ (a : Space) (a_1 : Space), G (Pp i j) (pt (Pc i j)) a * G (Pp k l) (pt (Pc k l)) a_1 / ‖a - a_1‖ = H2 i j k l
  rw [G_rep (pp_pos ..) (pp_pos ..), n3]; simp only [H2, S2, PI, D4]; /-> ⊢ Pk i j * Pk k l * (P32 (π / Pp i j) * P32 (π / Pp k l) * Soft (√(Pp i j * Pp k l / (Pp i j + Pp k l))) (N3 (Pc i j 0 - Pc k l 0) (Pc i j 1 - Pc k l 1) (Pc i j 2 - Pc k l 2))) = P32 (π / Pp i j) * Pk i j * (P32 (π / Pp k l) * Pk k l) * Soft (√(Pp i j * Pp k l / (Pp i j + Pp k l))) (N3 (Pc i j 0 - Pc k l 0) (Pc i j 1 - Pc k l 1) (Pc i j 2 - Pc k l 2)) -/ ring
lemma h2a (i j k l) : H2 i j k l = H2 j i k l := by rw [← h2, ← h2, mul_comm (g i)]
lemma h2b (i j k l) : H2 i j k l = H2 i j l k := by rw [← h2, ← h2, mul_comm (g k)]
lemma h2c (i j k l) : H2 i j k l = H2 k l i j := by
  have : D4 i j k l = D4 k l i j := by simp only [D4, N3]; /-> ⊢ (Pc i j 0 - Pc k l 0) * (Pc i j 0 - Pc k l 0) + (Pc i j 1 - Pc k l 1) * (Pc i j 1 - Pc k l 1) + (Pc i j 2 - Pc k l 2) * (Pc i j 2 - Pc k l 2) = (Pc k l 0 - Pc i j 0) * (Pc k l 0 - Pc i j 0) + (Pc k l 1 - Pc i j 1) * (Pc k l 1 - Pc i j 1) + (Pc k l 2 - Pc i j 2) * (Pc k l 2 - Pc i j 2) -/ ring
  simp only [H2, this, mul_comm, add_comm]
lemma h1 (i j) : form₁ (fun y => -(nuclei.map fun n => n.1/‖y-n.2‖).sum) (g i) (g j) = H1 i j := by
  have := wp_lc 10 NZ cl_w (gt i) (gt j)
  --> this : wp (lc 10 NZ cl) (g i) (g j) = ∑ i_1 ∈ range 10, NZ i_1 * wp (cl i_1) (g i) (g j)
  simp only [vnuc]; rw [form_eq' (by unfold lc; fun_prop) (gt i) (gt j), t2]
  --> ⊢ S2 i j * Kin (Ex i) (Ex j) (Dd i j) + wp (fun y => -lc 10 NZ cl y) (g i) (g j) = H1 i j
  simp only [v2, mul_left_comm (NZ _), ← mul_sum] at this
  --> this : wp (lc 10 NZ cl) (g i) (g j) = S2 i j * ∑ i_1 ∈ range 10, NZ i_1 * Soft (√(Pp i j)) (DN i j i_1)
  simp only [wp, neg_mul, integral_neg] at this ⊢; rw [this, H1]; /-> this : ∫ (x : Space), lc 10 NZ cl x * (g i x * g j x) = …  ⊢ S2 i j * Kin (Ex i) (Ex j) (Dd i j) + -(S2 i j * ∑ i_1 ∈ range 10, NZ i_1 * Soft (√(Pp i j)) (DN i j i_1)) = S2 i j * (Kin (Ex i) (Ex j) (Dd i j) - ∑ a ∈ range 10, NZ a * Soft (√(Pp i j)) (DN i j a)) -/ ring
lemma upper (h : Upper.Facts) : quantity ≤ EUp := by
  have o : Orbitals 16 (combine NH (fun p => g (Hi p)) HU) := orbitals_of_gramSchmidt (fun _ _ => gt _) (fun p q => S2 (Hi p) (Hi q)) HC HW (fun _ _ _ _ => s2 ..)
    (fun j _ i hi => by rw [HW, if_neg (by omega)]) (fun i p => by rw [HU]) h.1
  obtain ⟨a,b,c⟩ := occupy_spec (N := 32) o o rfl
  --> a : Trial (occupy 32 16 (combine NH (fun p => g (Hi p)) HU) (combine NH (fun p => g (Hi p)) HU))
  --> b : Pauli 16 (occupy 32 16 (combine NH (fun p => g (Hi p)) HU) (combine NH (fun p => g (Hi p)) HU))
  --> c : ∫ (x : Config 32), occupy 32 16 (combine NH (fun p => g (Hi p)) HU) (combine NH (fun p => g (Hi p)) HU) x ^ 2 = 1
  refine (regular_molecule 32 16 nuclei).groundEnergy_le ((smoothable_pauli 16).admits a b) (by rw [c]; norm_num) (le_of_eq ?_)
  --> ⊢ (molecule 32 16 nuclei).energy (occupy 32 16 (combine NH (fun p => g (Hi p)) HU) (combine NH (fun p => g (Hi p)) HU)) = EUp * ∫ (x : Config 32), occupy 32 16 (combine NH (fun p => g (Hi p)) HU) (combine NH (fun p => g (Hi p)) HU) x ^ 2
  rw [c, mul_one, ← form_self, (elements_molecule 32 16 nuclei).density (P := HD) (Q := HD) (fun _ _ => gt _) o o rfl (fun _ _ => rfl) (fun _ _ => rfl)]
  --> ⊢ nuclearRepulsion nuclei + ∑ p ∈ range NH, ∑ q ∈ range NH, (HD p q + HD p q) * form₁ (fun y => -(List.map (fun n => n.1 / ‖y - n.2‖) nuclei).sum) (g (Hi p)) (g (Hi q)) + (∑ p ∈ range NH, ∑ q ∈ range NH, ∑ r ∈ range NH, ∑ s ∈ range NH, ((HD p q + HD p q) * (HD r s + HD r s) - HD p s * HD q r - HD p s * HD q r) * ∫ (y : Space) (z : Space), (g (Hi p) * g (Hi q)) y * (g (Hi r) * g (Hi s)) z / ‖y - z‖) / 2 = EUp
  simp only [h1, h2, enuc, EUp]; congr 2
  --> ⊢ ∑ x ∈ range NH, ∑ x_1 ∈ range NH, ∑ x_2 ∈ range NH, ∑ x_3 ∈ range NH, ((HD x x_1 + HD x x_1) * (HD x_2 x_3 + HD x_2 x_3) - HD x x_3 * HD x_1 x_2 - HD x x_3 * HD x_1 x_2) * H2 (Hi x) (Hi x_1) (Hi x_2) (Hi x_3) = ∑ p ∈ range NH, ∑ r ∈ range (p + 1), Wt p r * HF p r
  have s (p q) : HD p q = HD q p := by simp [HD, mul_comm]
  let F p q r s := (4*HD p q*HD r s-HD p s*HD q r-HD p r*HD q s)*H2 (Hi p) (Hi q) (Hi r) (Hi s)
  trans ∑ p ∈ range NH, ∑ q ∈ range NH, ∑ r ∈ range NH, ∑ s ∈ range (r+1), Wt r s*F p q r s
  --> ⊢ … = ∑ p ∈ range NH, ∑ q ∈ range NH, ∑ r ∈ range NH, ∑ s ∈ range (r + 1), Wt r s * F p q r s
  · sc; sc; rw [tri2]; sc r hr; sc t ht; rw [h2b _ _ (Hi t), s t r]; ring
  --> ⊢ ∑ p ∈ range NH, ∑ q ∈ range NH, ∑ r ∈ range NH, ∑ s ∈ range (r + 1), Wt r s * F p q r s = …
  rw [tri _ _ fun p q => by sc; sc; simp only [F]; rw [h2a, s p q]; /-> p q x✝³ : ℕ;  x✝² : x✝³ ∈ range NH;  x✝¹ : ℕ;  x✝ : x✝¹ ∈ range (x✝³ + 1)  ⊢ Wt x✝³ x✝¹ * ((4 * HD q p * HD x✝³ x✝¹ - HD p x✝¹ * HD q x✝³ - HD p x✝³ * HD q x✝¹) * H2 (Hi q) (Hi p) (Hi x✝³) (Hi x✝¹)) = Wt x✝³ x✝¹ * ((4 * HD q p * HD x✝³ x✝¹ - HD q x✝¹ * HD p x✝³ - HD q x✝³ * HD p x✝¹) * H2 (Hi q) (Hi p) (Hi x✝³) (Hi x✝¹)) -/ ring]
  --> ⊢ ∑ i ∈ range NH, ∑ j ∈ range (i + 1), Wt i j * ∑ r ∈ range NH, ∑ s ∈ range (r + 1), Wt r s * F i j r s = …
  trans ∑ p ∈ range NH, ∑ r ∈ range NH, ∑ q ∈ range (p+1), Wt p q*∑ s ∈ range (r+1), Wt r s*F p q r s
  --> ⊢ … = ∑ p ∈ range NH, ∑ r ∈ range NH, ∑ q ∈ range (p + 1), Wt p q * ∑ s ∈ range (r + 1), Wt r s * F p q r s
  · sc; rw [sum_comm]; /-> x✝¹ : ℕ;  x✝ : x✝¹ ∈ range NH  ⊢ ∑ j ∈ range (x✝¹ + 1), Wt x✝¹ j * ∑ r ∈ range NH, ∑ s ∈ range (r + 1), Wt r s * F x✝¹ j r s = ∑ y ∈ range (x✝¹ + 1), ∑ x ∈ range NH, Wt x✝¹ y * ∑ s ∈ range (x + 1), Wt x s * F x✝¹ y x s -/ simp only [mul_sum]
  --> ⊢ ∑ p ∈ range NH, ∑ r ∈ range NH, ∑ q ∈ range (p + 1), Wt p q * ∑ s ∈ range (r + 1), Wt r s * F p q r s = …
  rw [tri]
  --> ⊢ ∑ i ∈ range NH, ∑ j ∈ range (i + 1), Wt i j * ∑ q ∈ range (i + 1), Wt i q * ∑ s ∈ range (j + 1), Wt j s * F i q j s = …
  · sc p hp; sc r hr; /-> p : ℕ;  hp : p ∈ range NH;  r : ℕ;  hr : r ∈ range (p + 1)  ⊢ Wt p r * ∑ q ∈ range (p + 1), Wt p q * ∑ s ∈ range (r + 1), Wt r s * F p q r s = Wt p r * HF p r -/ rw [HF, if_neg (by simp at hr; /-> hr : r ≤ p  ⊢ ¬p < r -/ omega)]
  --> ⊢ ∀ (i j : ℕ), ∑ q ∈ range (i + 1), Wt i q * ∑ s ∈ range (j + 1), Wt j s * F i q j s = ∑ q ∈ range (j + 1), Wt j q * ∑ s ∈ range (i + 1), Wt i s * F j q i s
  · intro p r; simp only [mul_sum]; rw [sum_comm]; sc t ht; sc q hq; simp only [F]; rw [h2c, s p t, s q r, s p r, s q t]; /-> p r t : ℕ;  ht : t ∈ range (r + 1);  q : ℕ;  hq : q ∈ range (p + 1)  ⊢ Wt p q * (Wt r t * ((4 * HD p q * HD r t - HD t p * HD r q - HD r p * HD t q) * H2 (Hi r) (Hi t) (Hi p) (Hi q))) = Wt r t * (Wt p q * ((4 * HD r t * HD p q - HD r q * HD t p - HD r p * HD t q) * H2 (Hi r) (Hi t) (Hi p) (Hi q))) -/ ring
end Mol
end
end

-- Module Final
def Final.Facts : Prop :=
  ((Numerics.«EUp») < (-(203.38 : ℝ))) ∧
  ((-(217.907 : ℝ)) ≤ (Numerics.«ELow»)) ∧
  True
section
open QM Finset Real Numerics
open scoped RealInnerProductSpace
noncomputable section
namespace Mol
end Mol
end
end

-- Module Main
theorem Facts.Cell (h : _root_.Facts) : Cell.Facts :=
  ⟨h.1, h.2.1, h.2.2.1, trivial⟩
theorem Facts.Feat (h : _root_.Facts) : Feat.Facts :=
  ⟨h.2.2.2.1, h.2.2.2.2.1, trivial⟩
theorem Facts.Tail (h : _root_.Facts) : Tail.Facts := …  -- left out, as it's much like another proof
theorem Facts.Core (h : _root_.Facts) : Core.Facts :=
  ⟨h.2.2.2.2.2.2.2.2.2.2.2.2.2.2.2.2.1, trivial⟩
theorem Facts.Many (h : _root_.Facts) : Many.Facts := …  -- left out, as it's much like another proof
theorem Facts.One (h : _root_.Facts) : One.Facts := …  -- left out, as it's much like another proof
theorem Facts.Upper (h : _root_.Facts) : Upper.Facts :=
  ⟨h.2.2.2.2.2.2.2.2.2.2.2.2.2.2.2.2.2.2.2.2.2.2.2.2.1, trivial⟩
theorem Facts.Final (h : _root_.Facts) : Final.Facts :=
  ⟨h.2.2.2.2.2.2.2.2.2.2.2.2.2.2.2.2.2.2.2.2.2.2.2.2.2.1, h.2.2.2.2.2.2.2.2.2.2.2.2.2.2.2.2.2.2.2.2.2.2.2.2.2.2.1, trivial⟩
section
theorem main : Facts → Claim (-217.907) ∧ ¬Claim (-203.38) := fun h =>
  ⟨le_trans h.Final.2.1 (Mol.lower h.Cell h.Tail h.Feat h.Core h.Many h.One),
    not_le.2 (lt_of_le_of_lt (Mol.upper h.Upper) h.Final.1)⟩
end
```
